# A small distortion of C₁₆H₂₉N₅O₇: bounds proved in Lean

## Problem

I want rigorous lower and upper bounds on the change in the ground-state energy of the peptide GSQL (C₁₆H₂₉N₅O₇) when the N21–H52 bond is stretched by about 0.3 bohr, in hartree. The number after an element's symbol is that nucleus's place in the list, counted from 1. The Hamiltonian is the nonrelativistic Coulomb one, with fixed point nuclei, and each energy includes their repulsion. The Lean file below gives their positions in bohr. Each energy is the infimum over states of every spin.

## Result

The exact value is between -14.7181 and 14.2092.

## The claim in Lean 4

```lean
import Mathlib

open MeasureTheory

abbrev Space := EuclideanSpace ℝ (Fin 3)

/-- `N` quantum particles: their masses, their potential energy, and a condition on their wave function. -/
structure Particles (N : ℕ) where
  mass : Fin N → ℝ
  potential : (Fin N → Space) → ℝ
  Allowed : ((Fin N → Space) → ℝ) → Prop

def Particles.IsState {N : ℕ} (S : Particles N) (ψ : (Fin N → Space) → ℝ) : Prop :=
  ContDiff ℝ (⊤ : ℕ∞) ψ ∧ HasCompactSupport ψ ∧ S.Allowed ψ ∧ ∫ x, ψ x ^ 2 = 1

noncomputable def kinetic {N : ℕ} (mass : Fin N → ℝ) (ψ : (Fin N → Space) → ℝ)
    (x : Fin N → Space) : ℝ :=
  ∑ i, ∑ k, fderiv ℝ ψ x (Pi.single i (EuclideanSpace.single k 1)) ^ 2 / (2 * mass i)

noncomputable def Particles.energy {N : ℕ} (S : Particles N) (ψ : (Fin N → Space) → ℝ) : ℝ :=
  ∫ x, (kinetic S.mass ψ x + S.potential x * ψ x ^ 2)

noncomputable def Particles.groundEnergy {N : ℕ} (S : Particles N) : ℝ :=
  sInf (S.energy '' {ψ | S.IsState ψ})

/-- The Pauli principle for electrons, of which the first `up` have spin up and the rest spin down. -/
def Pauli {N : ℕ} (up : ℕ) (ψ : (Fin N → Space) → ℝ) : Prop :=
  ∀ i j : Fin N, i ≠ j → (i.val < up ↔ j.val < up) → ∀ x, ψ (x ∘ Equiv.swap i j) = -ψ x

/-- The Coulomb energy of electrons at `x`, among nuclei given as (charge, position). -/
noncomputable def coulomb {N : ℕ} (nuclei : List (ℝ × Space)) (x : Fin N → Space) : ℝ :=
  ∑ i, ((∑ j ∈ Finset.Iio i, 1 / ‖x i - x j‖) - (nuclei.map fun n => n.1 / ‖x i - n.2‖).sum)

/-- The Coulomb repulsion of the nuclei, with each pair counted once. -/
noncomputable def nuclearRepulsion : List (ℝ × Space) → ℝ
  | [] => 0
  | n :: rest => (rest.map fun m => n.1 * m.1 / ‖n.2 - m.2‖).sum + nuclearRepulsion rest

/-- `N` electrons, `up` of them with spin up, among fixed nuclei. -/
noncomputable def molecule (N up : ℕ) (nuclei : List (ℝ × Space)) : Particles N where
  mass _ := 1
  potential x := coulomb nuclei x + nuclearRepulsion nuclei
  Allowed := Pauli up

/-- The same particles, with a further condition on their wave function. -/
def Particles.restrict {N : ℕ} (S : Particles N) (P : ((Fin N → Space) → ℝ) → Prop) : Particles N :=
  { S with Allowed := fun ψ => S.Allowed ψ ∧ P ψ }

/-- The same particles, with `V` added to their potential energy. -/
def Particles.perturb {N : ℕ} (S : Particles N) (V : (Fin N → Space) → ℝ) : Particles N :=
  { S with potential := fun x => S.potential x + V x }

/-- The energy levels, by the min-max principle. They are counted from 0, with multiplicity. -/
noncomputable def Particles.level {N : ℕ} (S : Particles N) (k : ℕ) : ℝ :=
  sInf {E | ∃ ψ : Fin (k + 1) → (Fin N → Space) → ℝ, ∀ c : Fin (k + 1) → ℝ, ∑ a, c a ^ 2 = 1 →
    S.IsState (∑ a, c a • ψ a) ∧ S.energy (∑ a, c a • ψ a) ≤ E}

noncomputable def mean {N : ℕ} (f ψ : (Fin N → Space) → ℝ) : ℝ :=
  ∫ x, f x * ψ x ^ 2

/-- The value of `A` in the ground state, or its least value if there are several: the lower limit of
`A ψ` as the energy of `ψ` tends to the lowest. -/
noncomputable def Particles.groundValue {N : ℕ} (S : Particles N) (A : ((Fin N → Space) → ℝ) → ℝ) : ℝ :=
  sSup {a | ∃ ε > 0, ∀ ψ, S.IsState ψ → S.energy ψ ≤ S.groundEnergy + ε → a ≤ A ψ}

noncomputable def moved : List (ℝ × Space) :=
  [(6, !₂[3.553, 8.463, 6.383]), (6, !₂[1.039, 7.086, 6.015]), (6, !₂[-0.102, 6.377, 8.568]),
   (6, !₂[1.477, 4.747, 4.363]), (6, !₂[-0.933, 3.29, 3.66]), (7, !₂[-0.267, 0.993, 2.347]),
   (6, !₂[-1.569, -1.162, 2.711]), (8, !₂[-3.158, -1.412, 4.348]), (6, !₂[-0.807, -3.381, 0.997]),
   (6, !₂[0.737, -5.301, 2.519]), (6, !₂[-0.834, -6.643, 4.525]), (6, !₂[0.782, -8.48, 6.026]),
   (7, !₂[-0.512, -9.741, 7.836]), (8, !₂[3.012, -8.821, 5.655]), (7, !₂[0.63, -2.596, -1.188]),
   (6, !₂[-0.445, -1.856, -3.359]), (8, !₂[-2.681, -2.027, -3.851]), (6, !₂[1.428, -0.733, -5.26]),
   (6, !₂[2.291, 1.9, -4.348]), (8, !₂[3.538, 1.673, -1.984]), (7, !₂[0.133, -0.556, -7.641]),
   (6, !₂[1.28, 0.038, -9.835]), (8, !₂[3.515, 0.556, -9.957]), (6, !₂[-0.43, 0.03, -12.166]),
   (7, !₂[-3.067, -0.608, -11.839]), (6, !₂[-2.697, 4.916, 2.075]), (8, !₂[-3.933, 6.647, 2.861]),
   (8, !₂[-2.717, 4.225, -0.359]), (1, !₂[3.279, 10.167, 7.498]), (1, !₂[4.361, 9.005, 4.571]),
   (1, !₂[4.901, 7.257, 7.363]), (1, !₂[-0.27, 8.358, 5.044]), (1, !₂[1.018, 4.919, 9.488]),
   (1, !₂[-0.159, 8.022, 9.797]), (1, !₂[-2.023, 5.692, 8.343]), (1, !₂[2.717, 3.435, 5.366]),
   (1, !₂[2.43, 5.308, 2.616]), (1, !₂[-1.972, 2.742, 5.364]), (1, !₂[0.891, 1.182, 0.836]),
   (1, !₂[-2.559, -4.246, 0.307]), (1, !₂[1.519, -6.707, 1.227]), (1, !₂[2.32, -4.342, 3.435]),
   (1, !₂[-2.377, -7.686, 3.636]), (1, !₂[-1.67, -5.259, 5.807]), (1, !₂[0.421, -10.973, 8.944]),
   (1, !₂[-2.344, -9.4, 8.188]), (1, !₂[2.492, -2.261, -0.937]), (1, !₂[3.107, -1.938, -5.44]),
   (1, !₂[3.545, 2.679, -5.792]), (1, !₂[0.63, 3.128, -4.145]), (1, !₂[4.91, 2.861, -1.911]),
   (1, !₂[-2.0326, -1.0277, -7.5069]), (1, !₂[0.395, -1.292, -13.524]), (1, !₂[-0.303, 1.915, -13.008]),
   (1, !₂[-3.955, 0.637, -10.686]), (1, !₂[-3.279, -2.375, -11.13]), (1, !₂[-3.945, 5.221, -1.288])]

noncomputable def nuclei : List (ℝ × Space) :=
  [(6, !₂[3.553, 8.463, 6.383]), (6, !₂[1.039, 7.086, 6.015]), (6, !₂[-0.102, 6.377, 8.568]),
   (6, !₂[1.477, 4.747, 4.363]), (6, !₂[-0.933, 3.29, 3.66]), (7, !₂[-0.267, 0.993, 2.347]),
   (6, !₂[-1.569, -1.162, 2.711]), (8, !₂[-3.158, -1.412, 4.348]), (6, !₂[-0.807, -3.381, 0.997]),
   (6, !₂[0.737, -5.301, 2.519]), (6, !₂[-0.834, -6.643, 4.525]), (6, !₂[0.782, -8.48, 6.026]),
   … (13 more lines like those above)
   (1, !₂[-1.74, -0.964, -7.525]), (1, !₂[0.395, -1.292, -13.524]), (1, !₂[-0.303, 1.915, -13.008]),
   (1, !₂[-3.955, 0.637, -10.686]), (1, !₂[-3.279, -2.375, -11.13]), (1, !₂[-3.945, 5.221, -1.288])]

noncomputable def quantity : ℝ :=
  (molecule 216 108 moved).groundEnergy
    - (molecule 216 108 nuclei).groundEnergy

def Claim (bound : ℝ) : Prop :=
  bound ≤ quantity
```

## Numerical facts

These assertions were checked in ball arithmetic. The proof assumes them, as the proposition `Facts` about exact real numbers, with their definitions in the namespace `Numerics`. A body of `...` stands for an array in the certificate.

```python
def qm_choices(n: Nat, up: Nat) -> Nat:
    return n if n <= up else n - up

def qm_swap(a: Nat, b: Nat, i: Nat) -> Nat:
    return b if i == a else a if i == b else i

# The number of permutations of n electrons that keep each one's spin.
def qm_perms(n: Nat, up: Nat) -> Nat:
    return 1 if n == 0 else qm_choices(n, up) * qm_perms(n - 1, up)

# Where the p-th of them sends i.
def qm_perm(n: Nat, up: Nat, p: Nat, i: Nat) -> Nat:
    w = qm_choices(n, up)
    return i if n == 0 else qm_swap(n - 1, n - 1 - p % w, qm_perm(n - 1, up, p // w, i))

def qm_perm_sign(n: Nat, up: Nat, p: Nat) -> Real:
    w = qm_choices(n, up)
    return 1 if n == 0 else (1 if p % w == 0 else -1) * qm_perm_sign(n - 1, up, p // w)

# The coefficient of x^j exp(-w x² / 2) in the oscillator's normalised state n, of frequency w.
def qm_oscillator(w: Real, n: Nat, j: Nat) -> Real:
    return (sqrt(sqrt(w / pi) / factorial(n)) * sqrt(2 * w) ** j * choose(n, j)
        * prod(-real(2 * i + 1) for i in range((n - j) // 2))) if (n + j) % 2 == 0 else 0

def gmom(b: Real, n: Nat) -> Real:
    return sqrt(pi / b) if n == 0 else 0 if n == 1 else (real(n) - 1) / (2 * b) * gmom(b, n - 2)
def osc1(b: Real, w: Real, n: Nat) -> Real:
    return sum(qm_oscillator(w, n, i) * qm_oscillator(w, n, j) * gmom(b + w, i + j) for i in range(n + 1) for j in range(n + 1))
def pcost(k: Nat, b: Real, w: Real, n: Nat) -> Real:
    return (0 if n == 0 else 3 / 4 * w ** 2) if k < 58 else 2 * sum(w * (real(n) - i - j - l) * (osc1(b, w, i) * osc1(b, w, j) * osc1(b, w, l)) for i in range(n) for j in range(n - i) for l in range(n - i - j))
def pY(k: Nat, w: Real) -> Real:
    return w if k < 58 else 0
def pA(k: Nat, w: Real, n: Nat) -> Real:
    return (-w ** 2 / 2 if n == 0 else -w ** 2 / 8) if k < 58 else w * (n + 3 / 2)
def pB(k: Nat, b: Real, w: Real) -> Real:
    return b ** 2 / 2 + (0 if k < 58 else w ** 2 / 2)

bits = 64
def nK() -> Nat: ...
def nM() -> Nat: ...
def dP(s: Nat, k: Nat, j: Nat) -> Real: ...
def da(s: Nat, k: Nat) -> Real: ...
def db(s: Nat, k: Nat) -> Real: ...
def dw(s: Nat, k: Nat) -> Real: ...
def dq(s: Nat, k: Nat) -> Real: ...
def dv(s: Nat, k: Nat) -> Real: ...
def dS(s: Nat, k: Nat) -> Real: ...
def dn(s: Nat, k: Nat) -> Nat: ...
KK = nK()
MM = nM()
def nZ(s: Nat, k: Nat) -> Real:
    return (real(6) if k == 0 else real(6) if k == 1 else real(6) if k == 2 else real(6) if k == 3 else real(6) if k == 4 else real(7) if k == 5 else real(6) if k == 6 else real(8) if k == 7 else real(6) if k == 8 else real(6) if k == 9 else real(6) if k == 10 else real(6) if k == 11 else real(7) if k == 12 else real(8) if k == 13 else real(7) if k == 14 else real(6) if k == 15 else real(8) if k == 16 else real(6) if k == 17 else real(6) if k == 18 else real(8) if k == 19 else real(7) if k == 20 else real(6) if k == 21 else real(8) if k == 22 else real(6) if k == 23 else real(7) if k == 24 else real(6) if k == 25 else real(8) if k == 26 else real(8) if k == 27 else real(1) if k == 28 else real(1) if k == 29 else real(1) if k == 30 else real(1) if k == 31 else real(1) if k == 32 else real(1) if k == 33 else real(1) if k == 34 else real(1) if k == 35 else real(1) if k == 36 else real(1) if k == 37 else real(1) if k == 38 else real(1) if k == 39 else real(1) if k == 40 else real(1) if k == 41 else real(1) if k == 42 else real(1) if k == 43 else real(1) if k == 44 else real(1) if k == 45 else real(1) if k == 46 else real(1) if k == 47 else real(1) if k == 48 else real(1) if k == 49 else real(1) if k == 50 else real(1) if k == 51 else real(1) if k == 52 else real(1) if k == 53 else real(1) if k == 54 else real(1) if k == 55 else real(1) if k == 56 else real(1)) if s == 0 else (real(6) if k == 0 else real(6) if k == 1 else real(6) if k == 2 else real(6) if k == 3 else real(6) if k == 4 else real(7) if k == 5 else real(6) if k == 6 else real(8) if k == 7 else real(6) if k == 8 else real(6) if k == 9 else real(6) if k == 10 else real(6) if k == 11 else real(7) if k == 12 else real(8) if k == 13 else real(7) if k == 14 else real(6) if k == 15 else real(8) if k == 16 else real(6) if k == 17 else real(6) if k == 18 else real(8) if k == 19 else real(7) if k == 20 else real(6) if k == 21 else real(8) if k == 22 else real(6) if k == 23 else real(7) if k == 24 else real(6) if k == 25 else real(8) if k == 26 else real(8) if k == 27 else real(1) if k == 28 else real(1) if k == 29 else real(1) if k == 30 else real(1) if k == 31 else real(1) if k == 32 else real(1) if k == 33 else real(1) if k == 34 else real(1) if k == 35 else real(1) if k == 36 else real(1) if k == 37 else real(1) if k == 38 else real(1) if k == 39 else real(1) if k == 40 else real(1) if k == 41 else real(1) if k == 42 else real(1) if k == 43 else real(1) if k == 44 else real(1) if k == 45 else real(1) if k == 46 else real(1) if k == 47 else real(1) if k == 48 else real(1) if k == 49 else real(1) if k == 50 else real(1) if k == 51 else real(1) if k == 52 else real(1) if k == 53 else real(1) if k == 54 else real(1) if k == 55 else real(1) if k == 56 else real(1))
def nX(s: Nat, k: Nat, j: Nat) -> Real:
    return ((real(3.553) if j == 0 else real(8.463) if j == 1 else real(6.383)) if k == 0 else (real(1.039) if j == 0 else real(7.086) if j == 1 else real(6.015)) if k == 1 else (real(-0.102) if j == 0 else real(6.377) if j == 1 else real(8.568)) if k == 2 else (real(1.477) if j == 0 else real(4.747) if j == 1 else real(4.363)) if k == 3 else (real(-0.933) if j == 0 else real(3.29) if j == 1 else real(3.66)) if k == 4 else (real(-0.267) if j == 0 else real(0.993) if j == 1 else real(2.347)) if k == 5 else (real(-1.569) if j == 0 else real(-1.162) if j == 1 else real(2.711)) if k == 6 else (rea … (9262 more characters)
@table(2,KK+MM+1,3)
def PP(s: Nat, k: Nat, j: Nat) -> Real:
    return nX(s,k,j) if k < 58 else dP(s,k,j)
@table(2,KK)
def ZZ(s: Nat, k: Nat) -> Real:
    return nZ(s,k) if k < 57 else 0
@table(KK)
def WW(k: Nat) -> Real:
    return (real(1) if k == 51 else 0) - (real(1) if k == 57 else 0)
@table(2,KK)
def YY(s: Nat, k: Nat) -> Real:
    return pY(k,dw(s,k))
@table(2,KK)
def AA(s: Nat, k: Nat) -> Real:
    return pA(k,dw(s,k),dn(s,k))
@table(2,KK)
def BB(s: Nat, k: Nat) -> Real:
    return pB(k,db(s,k),dw(s,k))
c2 = 2 / sqrt(pi) / sqrt(2)
cc = 2 / sqrt(pi)
def merr(v: Real, g: Real, e: Real, w: Real, k: Real, f: Real) -> Real:
    return g*k + e*(abs(w)+k+f) + f*(abs(v)+g)
def lin(h: Real, a: Real, b: Real, c: Real, d: Real) -> Real:
    return (abs(a)+abs(b)+abs(c))*h + abs(d)*(3*h**2)
def ierr(r: Real, d: Real, lo: Real) -> Real:
    return d**2*(1+2*r/lo)/(2*r**3)
def fb0(z: Real) -> Real:
    q = sqrt(z)
    return erf(q)/q/cc if 0 < z else boys(0,z)
def fb1(z: Real, b: Real) -> Real:
    return (b-exp(-z))/(2*z) if 0 < z else boys(1,z)
def leaf(s: Nat, x: Real, y: Real, z: Real, h: Real) -> Nat:
    rho = 1.7321*h
    @table(KK+MM+1,4)
    def C(k: Nat, j: Nat) -> Real:
        return 2*(x-PP(s,k,0)) if j == 0 else 2*(y-PP(s,k,1)) if j == 1 else 2*(z-PP(s,k,2)) if j == 2 else 1
    @table(KK+MM+1)
    def t(k: Nat) -> Real:
        return (C(k,0)**2+C(k,1)**2+C(k,2)**2)/4
    @table(KK+MM+1)
    def r(k: Nat) -> Real:
        return sqrt(t(k))
    @table(KK+MM+1)
    def D(k: Nat) -> Real:
        return rho*(2*r(k)+rho)
    th = max(2*rho,min(0.002,10*rho))
    @table(KK)
    def uv(k: Nat) -> Real:
        return 1/(r(k)+rho) if r(k) < th else 1/r(k)
    @table(KK)
    def us(k: Nat) -> Real:
        return 0 if r(k) < th else -1/(2*r(k)**3)
    @table(KK)
    def ue(k: Nat) -> Real:
        return 0 if r(k) < th else ierr(r(k),rho,r(k)-rho)
    @table(KK)
    def ev(k: Nat) -> Real:
        return da(s,k)*exp(-db(s,k)*t(k))
    @table(KK)
    def es(k: Nat) -> Real:
        return -db(s,k)*ev(k)
    @table(KK)
    def ee(k: Nat) -> Real:
        return ev(k)*(exp(db(s,k)*D(k))-1-db(s,k)*D(k))
    @table(KK)
    def pv(k: Nat) -> Real:
        return YY(s,k)*uv(k)+AA(s,k)-BB(s,k)*t(k)
    @table(KK)
    def ps(k: Nat) -> Real:
        return YY(s,k)*us(k)-BB(s,k)
    @table(KK)
    def gs(k: Nat) -> Real:
        return ev(k)*ps(k)+pv(k)*es(k)
    @table(6)
    def Ph(j: Nat) -> Real:
        return sum(((es(k))*C(k,j) if j < 4 else ev(k) if j == 4 else ee(k)) for k in range(KK))
    @table(6)
    def G(j: Nat) -> Real:
        return sum(((gs(k))*C(k,j) if j < 4 else ev(k)*pv(k) if j == 4 else merr(ev(k),abs(es(k))*D(k),ee(k),pv(k),abs(ps(k))*D(k),abs(YY(s,k))*ue(k))) for k in range(KK))
    @table(6)
    def V(j: Nat) -> Real:
        return sum(((ZZ(s,k)*us(k))*C(k,j) if j < 4 else ZZ(s,k)*uv(k) if j == 4 else abs(ZZ(s,k))*ue(k)) for k in range(57))
    @table(6)
    def Wm(j: Nat) -> Real:
        return sum(((WW(k)*us(k))*C(k,j) if j < 4 else WW(k)*uv(k) if j == 4 else abs(WW(k))*ue(k)) for k in range(58))
    sv = dS(s,0)+dS(s,1)*t(KK+MM)
    sd = dS(s,1)*D(KK+MM)
    sl = max(dS(s,0),sv-sd)
    @table(6)
    def VK(j: Nat) -> Real:
        return V(j) + ((c2*(-1/(2*sqrt(sv)**3)*dS(s,1)))*C(KK+MM,j) if j < 4 else c2*(1/sqrt(sv)) if j == 4 else abs(c2)*ierr(sqrt(sv),sd/(sqrt(sl)+sqrt(sv)),sqrt(sl)))
    @table(MM)
    def S(k: Nat) -> Real:
        return sv+dv(s,k)
    @table(MM)
    def zz(k: Nat) -> Real:
        return t(KK+k)/S(k)
    @table(MM)
    def bb(k: Nat) -> Real:
        return fb0(zz(k))
    @table(MM)
    def b0(k: Nat) -> Real:
        return dq(s,k)*cc/sqrt(S(k))*bb(k)
    @table(MM)
    def b1(k: Nat) -> Real:
        return dq(s,k)*cc/sqrt(S(k))*fb1(zz(k),bb(k))
    @table(6)
    def U(j: Nat) -> Real:
        return sum(((-b1(k)/S(k))*C(KK+k,j) if j < 4 else b0(k)-b1(k)*((D(KK+k)+zz(k)*sd)*sd/(S(k)*(sl+dv(s,k)))) if j == 4 else 0) + (((b1(k)*zz(k)-b0(k)/2)/S(k)*dS(s,1))*C(KK+MM,j) if j < 4 else real(0) if j == 4 else 0) for k in range(MM))
    pm = lin(h,Ph(0),Ph(1),Ph(2),Ph(3))+Ph(5)
    f0 = sqrt(Ph(4))
    @table(6)
    def f(j: Nat) -> Real:
        return Ph(j)/(2*f0) if j < 4 else f0 if j == 4 else (Ph(5)+(pm/(sqrt(0 if Ph(4) < pm else Ph(4)-pm)+f0))**2)/(2*f0)
    @table(6)
    def PV(j: Nat) -> Real:
        return Ph(4)*VK(j)+VK(4)*Ph(j) if j < 4 else Ph(4)*VK(4) if j == 4 else merr(Ph(4),lin(h,Ph(0),Ph(1),Ph(2),Ph(3)),Ph(5),VK(4),lin(h,VK(0),VK(1),VK(2),VK(3)),VK(5))
    @table(6)
    def fU(j: Nat) -> Real:
        return f(4)*U(j)+U(4)*f(j) if j < 4 else f(4)*U(4) if j == 4 else merr(f(4),lin(h,f(0),f(1),f(2),f(3)),f(5),U(4),lin(h,U(0),U(1),U(2),U(3)),U(5))
    @table(6)
    def F0(j: Nat) -> Real:
        return G(j)+(PV(j)+Wm(j)) if j == 5 else G(j)-(PV(j)+Wm(j))
    @table(6)
    def F1(j: Nat) -> Real:
        return F0(j)+(fU(j)+fU(j))
    bad = sum((1 if YY(s,k)*(ev(k)-abs(es(k))*D(k)-ee(k)) < ZZ(s,k)*(Ph(4)+pm)+WW(k) else 0) if r(k) < th else 0 for k in range(KK))
    return bad if lin(h,F0(0),F0(1),F0(2),F0(3))+F0(5) < F0(4)+dS(s,2) or lin(h,F1(0),F1(1),F1(2),F1(3))+F1(5) < F1(4)+dS(s,2) else 1
def sg(i: Nat) -> Real:
    return -1 if i == 0 else 1
def tree(n: Nat, s: Nat, x: Real, y: Real, z: Real, h: Real) -> Nat:
    return 1 if n == 0 else 0 if leaf(s,x,y,z,h) == 0 else sum(tree(n-1,s,x+sg(i)*(h/2),y+sg(j)*(h/2),z+sg(k)*(h/2),h/2) for i in range(2) for j in range(2) for k in range(2))
# Share m of 64 of the same tree, for running in parallel.
def top(n: Nat, m: Nat, c: Nat, s: Nat, x: Real, y: Real, z: Real, h: Real) -> Nat:
    return 1 if n == 0 else (tree(22,s,x,y,z,h) if c % 64 == m else 0) if 100*h**2 < 0.1+(x+1.9)**2+(y+1)**2+(z+7.5)**2 else sum(top(n-1,m,(c*11+4*i+2*j+k)%1000003,s,x+sg(i)*(h/2),y+sg(j)*(h/2),z+sg(k)*(h/2),h/2) for i in range(2) for j in range(2) for k in range(2))
def far(s: Nat) -> Real:
    return sum(ZZ(s,k) for k in range(KK))+c2*(1/sqrt(dS(s,0)))
def rep(s: Nat) -> Real:
    return sum(nZ(s,a)*nZ(s,b)/sqrt(sum((nX(s,a,k)-nX(s,b,k))**2 for k in range(3))) for a in range(57) for b in range(a))
def soft(m: Real, t: Real) -> Real:
    return 2*m/sqrt(pi)*boys(0,m**2*t)
def selfE(s: Nat) -> Real:
    return sum(dq(s,a)*soft(1/sqrt(dv(s,a)+dv(s,b)),sum((PP(s,KK+a,k)-PP(s,KK+b,k))**2 for k in range(3)))*dq(s,b) for a in range(MM) for b in range(MM))
def total(s: Nat) -> Real:
    return sum(da(s,k)*pcost(k,db(s,k),dw(s,k),dn(s,k)) for k in range(KK))+(selfE(s)+216*dS(s,2)+rep(1-s)-rep(s))
assert 58 <= KK
assert all(0 < da(s,k) and 0 < db(s,k) and 0 < dw(s,k) and 0 <= ZZ(s,k) and 0 <= YY(s,k) and all(abs(PP(s,k,j)) < 1000 for j in range(3)) for s in range(2) for k in range(KK))
assert all(0 < dq(s,k) and 0 < dv(s,k) for s in range(2) for k in range(MM))
assert all(0 < dS(s,0) and 0 < dS(s,1) and sum(da(s,k)*(2*(abs(AA(s,k))+abs(BB(s,k))+abs(far(s)))/db(s,k)**2/1000000000000) for k in range(KK))+0.000001 < dS(s,2) for s in range(2))
assert show(total(0)) < 14.5589 and show(total(1)) < 14.0347
assert all(top(40,m,0,s,0,0,0,1048576) == 0 for s in range(2) for m in range(64))
```

The certificate's arrays, by value or by size: nK = 128; nM = 36; dP: 2 × 165 × 3; da: 2 × 128; db: 2 × 128; dw: 2 × 128; dq: 2 × 36; dv: 2 × 36; dS: 2 × 3; dn: 2 × 128.

The calls to `show` printed:

```text
[14.55880068135341723692400 +/- 2.42e-14]
[14.03463908230070126322703 +/- 2.43e-14]
```

## Proof

Comments that start with `-->` or `/->` are Lean's own output: what is new in the first goal and its hypotheses before the next tactic, apart from very long entries. In them, … is a subterm that hasn't changed since that goal or hypothesis was last shown.

```lean
-- Left out here: 1246 repetitive declarations (Config, unit, unitOf, …, Vn).
section
noncomputable section
namespace W
open QM Finset Filter Topology
variable {N up : ℕ} {nu : List (ℝ × Space)}
def J (nu : List (ℝ × Space)) (i : Fin N) (x : Config N) : ℝ := ∑ j, 1 / ‖x i - x j‖ - Vn nu (x i)
@[fun_prop] lemma wJ (i : Fin N) : Weight (J nu i) := by
  unfold J Vn
  refine Weight.sub (Weight.sum _ fun j _ => ?_) (by fun_prop)
  by_cases h : i = j
  · simp [h]; fun_prop
  · fun_prop (disch := assumption)
lemma tri (K : Fin N → Fin N → ℝ) (h : ∀ i j, K i j = K j i) (h0 : ∀ i, K i i = 0) :
    ∑ i, ∑ j ∈ Iio i, K i j = (∑ i, ∑ j, K i j)/2 := …  -- left out, as it's proved elsewhere
lemma rest (i : Fin N) (x y : Config N) (h : ∀ j, j ≠ i → y j = x j) :
    coulomb nu x - J nu i x = coulomb nu y - J nu i y := by
  have k (x : Config N) : coulomb nu x - J nu i x =
      (∑ a ∈ univ.erase i, ∑ b ∈ univ.erase i, 1/‖x a - x b‖)/2 - ∑ a ∈ univ.erase i, Vn nu (x a) := by
    rw [coulomb, sum_sub_distrib, tri _ (fun a b => by rw [norm_sub_rev]) (by simp)]
    --> ⊢ (∑ i, ∑ j, 1 / ‖x i - x j‖) / 2 - ∑ x_1, (List.map (fun n => n.1 / ‖x x_1 - n.2‖) nu).sum - J nu i x = …
    simp [J, Vn, norm_sub_rev (x i) (x _)]; /-> ⊢ (∑ x_1, ∑ x_2, ‖x x_1 - x x_2‖⁻¹) / 2 - … - (∑ x_1, ‖x x_1 - x i‖⁻¹ - (List.map (fun n => n.1 / ‖x i - n.2‖) nu).sum) = (∑ x_1, ∑ x_2, ‖x x_1 - x x_2‖⁻¹ - ∑ x_1, ‖x x_1 - x i‖⁻¹ - ∑ x_1, ‖x x_1 - x i‖⁻¹) / 2 - (∑ x_1, (List.map (fun n => n.1 / ‖x x_1 - n.2‖) nu).sum - (List.map (fun n => n.1 / ‖x i - n.2‖) nu).sum) -/ ring
  rw [k, k]; congr 1
  --> ⊢ (∑ a ∈ univ.erase i, ∑ b ∈ univ.erase i, 1 / ‖x a - x b‖) / 2 = (∑ a ∈ univ.erase i, ∑ b ∈ univ.erase i, 1 / ‖y a - y b‖) / 2
  · congr 1; refine sum_congr rfl fun a ha => sum_congr rfl fun b hb => ?_
    --> a : Fin N;  ha : a ∈ univ.erase i;  b : Fin N;  hb : b ∈ univ.erase i
    --> ⊢ 1 / ‖x a - x b‖ = 1 / ‖y a - y b‖
    rw [h a (ne_of_mem_erase ha), h b (ne_of_mem_erase hb)]
  --> ⊢ ∑ a ∈ univ.erase i, Vn nu (x a) = ∑ a ∈ univ.erase i, Vn nu (y a)
  · exact sum_congr rfl fun a ha => by rw [h a (ne_of_mem_erase ha)]
lemma apart (i : Fin N) {F : Config N → ℝ} (hF : Test F) (R : ℝ)
    (hs : ∀ x, F x ≠ 0 → R + 1 ≤ ‖x i‖ ∧ ∀ j, j ≠ i → ‖x j‖ ≤ R)
    (hp : ∀ p, spinPerm N up p i = i → ∀ x, F (x ∘ spinPerm N up p) = Numerics.qm_perm_sign N up p * F x) :
    (molecule N up nu).groundEnergy * ∫ x, F x ^ 2 ≤ (molecule N up nu).energy F := by
  have hT : Test (antisym up F) := by
    unfold antisym
    --> ⊢ Test fun x => ∑ p ∈ range (Numerics.qm_perms N up), Numerics.qm_perm_sign N up p * F (x ∘ ⇑(Equiv.symm (spinPerm N up p)))
    exact Test.sum _ fun p _ => (hF.comp (Proper.perm _) (contDiff_pi.2 fun j => contDiff_apply ℝ Space _)).const_mul _
  have h := (regular_molecule N up nu).le_groundEnergy_iff.1 le_rfl _ hT (pauli_antisym up F)
  --> h : (molecule N up nu).groundEnergy * ∫ (x : Fin N → Space), antisym up F x ^ 2 ≤ (molecule N up nu).energy (antisym up F)
  simp only [sq, ← form_self] at h ⊢
  --> h : (molecule N up nu).groundEnergy * ∫ (x : Fin N → Space), antisym up F x * antisym up F x ≤ form (molecule N up nu) (antisym up F) (antisym up F)
  --> ⊢ (molecule N up nu).groundEnergy * ∫ (x : Config N), F x * F x ≤ form (molecule N up nu) F F
  rw [integral_antisym hF.memLp hF.memLp, form_antisym (Weight.molecule _ _) (fun _ _ => rfl)
    (fun p x => molecule_potential_comp _ _ _) hF.trial hF.trial] at h
  --> h : (molecule N up nu).groundEnergy * (↑(Numerics.qm_perms N up) * ∑ p ∈ range (Numerics.qm_perms N up), Numerics.qm_perm_sign N up p * ∫ (x : Config N), F x * F (x ∘ ⇑(Equiv.symm (spinPerm N up p)))) ≤ ↑(Numerics.qm_perms N up) * ∑ p ∈ range (Numerics.qm_perms N up), Numerics.qm_perm_sign N up p * form (molecule N up nu) F fun x => F (x ∘ ⇑(Equiv.symm (spinPerm N up p)))
  obtain ⟨p0, l0, e0⟩ := Antisymmetry.perm_surjective (N := N) (up := up) le_rfl (σ := 1) (by simp [Antisymmetry.Keeps])
  --> p0 : ℕ;  l0 : p0 < Numerics.qm_perms N up;  e0 : Antisymmetry.perm N up N p0 = 1
  rw [mul_left_comm] at h
  --> h : ↑(Numerics.qm_perms N up) * ((molecule N up nu).groundEnergy * …) ≤ …
  replace h := le_of_mul_le_mul_left h (by exact_mod_cast (by omega))
  --> h : (molecule N up nu).groundEnergy * … ≤ …
  by_contra! hc
  --> hc : form (molecule N up nu) F F < (molecule N up nu).groundEnergy * ∫ (x : Config N), F x * F x
  --> ⊢ False
  have k p (e : spinPerm N up p i = i) : Numerics.qm_perm_sign N up p * form (molecule N up nu) F (fun x => F (x ∘ (spinPerm N up p).symm)) <
      (molecule N up nu).groundEnergy * (Numerics.qm_perm_sign N up p * ∫ x, F x * F (x ∘ (spinPerm N up p).symm)) := by
    have e2 (x : Config N) : Numerics.qm_perm_sign N up p * F (x ∘ (spinPerm N up p).symm) = F x := by
      rw [← hp p e]; /-> ⊢ F ((x ∘ ⇑(Equiv.symm (spinPerm N up p))) ∘ ⇑(spinPerm N up p)) = F x -/ simp [Function.comp_assoc]
    rw [form_comm, ← form_const_mul, ← integral_const_mul]
    --> ⊢ form (molecule N up nu) (fun x => Numerics.qm_perm_sign N up p * …) F < (molecule N up nu).groundEnergy * ∫ (a : Config N), Numerics.qm_perm_sign N up p * (F a * F (a ∘ ⇑(Equiv.symm (spinPerm N up p))))
    simpa only [mul_left_comm _ (F _), e2] using hc
  rw [mul_sum] at h
  --> h : ∑ i ∈ range (Numerics.qm_perms N up), (molecule N up nu).groundEnergy * (Numerics.qm_perm_sign N up i * ∫ (x : Config N), F x * F (x ∘ ⇑(Equiv.symm (spinPerm N up i)))) ≤ …
  refine h.not_gt (sum_lt_sum (fun p _ => ?_) ⟨p0, mem_range.2 l0, k _ (by simp [spinPerm, e0])⟩)
  --> p : ℕ;  x✝ : p ∈ range (Numerics.qm_perms N up)
  --> ⊢ (Numerics.qm_perm_sign N up p * form (molecule N up nu) F fun x => F (x ∘ ⇑(Equiv.symm (spinPerm N up p)))) ≤ (molecule N up nu).groundEnergy * (Numerics.qm_perm_sign N up p * ∫ (x : Config N), F x * F (x ∘ ⇑(Equiv.symm (spinPerm N up p))))
  by_cases e : spinPerm N up p i = i
  --> e : (spinPerm N up p) i = i
  · exact (k p e).le
  --> e : ¬(spinPerm N up p) i = i
  have ne : (spinPerm N up p).symm i ≠ i := fun g => e ((Equiv.symm_apply_eq _).1 g).symm
  generalize (spinPerm N up p).symm = σ at ne
  --> σ : Fin N ≃ Fin N;  ne : σ i ≠ i
  --> ⊢ (Numerics.qm_perm_sign N up p * form (molecule N up nu) F fun x => F (x ∘ ⇑σ)) ≤ (molecule N up nu).groundEnergy * (Numerics.qm_perm_sign N up p * ∫ (x : Config N), F x * F (x ∘ ⇑σ))
  have z (x : Config N) : F =ᶠ[𝓝 x] (fun _ => 0) ∨ (fun x : Config N => F (x ∘ σ)) =ᶠ[𝓝 x] fun _ => 0 := by
    have c : Continuous fun x : Config N => ‖x (σ i)‖ := by fun_prop
    by_cases g : R < ‖x (σ i)‖
    --> g : R < ‖x (σ i)‖
    · left; filter_upwards [(c.tendsto x).eventually_const_lt g] with y hy
      --> y : Config N;  hy : R < ‖y (σ i)‖  ⊢ F y = 0
      by_contra n; /-> n : ¬F y = 0  ⊢ False -/ exact hy.not_ge ((hs y n).2 _ ne)
    --> g : ¬R < ‖x (σ i)‖
    · right; filter_upwards [(c.tendsto x).eventually_lt_const (show _ < R+1 by linarith)] with y hy
      --> y : Config N;  hy : ‖y (σ i)‖ < R + 1  ⊢ F (y ∘ ⇑σ) = 0
      by_contra n; /-> n : ¬F (y ∘ ⇑σ) = 0  ⊢ False -/ exact hy.not_ge (hs _ n).1
  --> z : ∀ (x : Config N), (F =ᶠ[𝓝 x] fun x => 0) ∨ (fun x => F (x ∘ ⇑σ)) =ᶠ[𝓝 x] fun x => 0
  have z1 (x : Config N) : F x * F (x ∘ σ) = 0 := mul_eq_zero.2 ((z x).imp (·.eq_of_nhds) (·.eq_of_nhds))
  have z2 (v x : Config N) : pd v F x * pd v (fun x : Config N => F (x ∘ σ)) x = 0 := by
    rcases z x with g|g <;> simp [pd, g.fderiv_eq]
  simp [form, z1, z2]
lemma en (F : Config N → ℝ) : (molecule N up nu).energy F =
    ∫ x, ((∑ j, gradSqOf j F x)/2 + (molecule N up nu).potential x * F x ^ 2) := by
  simp [Particles.energy, kinetic_eq, molecule, sum_div]
lemma removal (hZ : ∀ y, 0 ≤ Vn nu y) (i : Fin N) {G : Config N → ℝ} (hG : Test G)
    (hp : ∀ p, spinPerm N up p i = i → ∀ x, G (x ∘ spinPerm N up p) = Numerics.qm_perm_sign N up p * G x) :
    (molecule N up nu).groundEnergy * (∫ x, G x ^ 2) + (∫ x, gradSqOf i G x)/2 + (∫ x, J nu i x * G x ^ 2) ≤ (molecule N up nu).energy G := by
  obtain ⟨R, R0, hR⟩ := hG.compact.isCompact.isBounded.exists_pos_norm_le
  --> R : ℝ;  R0 : R > 0;  hR : ∀ x ∈ tsupport G, ‖x‖ ≤ R
  obtain ⟨c, hc⟩ := exists_norm_eq Space (show 0 ≤ 2*R+1 by positivity)
  --> c : Space;  hc : ‖c‖ = 2 * R + 1
  let B := (∫ x, gradSqOf i G x)/2 + N * ∫ x, G x ^ 2
  have lim : Tendsto (fun e : ℝ => (molecule N up nu).energy G + e * B) (𝓝[>] 0) (𝓝 ((molecule N up nu).energy G)) :=
    (Continuous.tendsto' (by fun_prop) _ _ (by simp)).mono_left nhdsWithin_le_nhds
  refine ge_of_tendsto lim ?_
  --> ⊢ ∀ᶠ (c : ℝ) in 𝓝[>] 0, … ≤ (molecule N up nu).energy G + c * B
  filter_upwards [Ioo_mem_nhdsGT one_pos] with e ⟨e0, e1⟩
  --> e : ℝ;  e0 : 0 < e;  e1 : e < 1  ⊢ … ≤ (molecule N up nu).energy G + e * B
  let L : Config N ≃L[ℝ] Config N := (LinearEquiv.piCongrRight fun j => LinearEquiv.smulOfNeZero ℝ Space (if j = i then e else 1) (by split_ifs <;> positivity)).toContinuousLinearEquiv
  have hL (x j) : L x j = (if j = i then e else 1) • x j := rfl
  clear_value L
  let C : Config N := Pi.single i c
  have Mi (x) : (L x + C) i = e • x i + c := by simp [hL, C]
  have Mj (x j) (h : j ≠ i) : (L x + C) j = x j := by simp [hL, C, h]
  have hF : Test fun x => G (L x + C) := ⟨hG.smooth.comp (by fun_prop), hG.compact.comp_homeomorph (L.toHomeomorph.trans (Homeomorph.addRight C))⟩
  have su (x) (h : G (L x + C) ≠ 0) : R+1 ≤ e * ‖x i‖ ∧ ∀ j, j ≠ i → ‖x j‖ ≤ R := by
    have k j := (norm_le_pi_norm _ j).trans (hR _ (subset_tsupport _ h))
    --> k : ∀ (j : Fin N), ‖(L x + C) j‖ ≤ R
    refine ⟨?_, fun j n => Mj x j n ▸ k j⟩
    --> ⊢ R + 1 ≤ e * ‖x i‖
    have a := k i; rw [Mi] at a
    --> a : ‖e • x i + c‖ ≤ R
    have b := norm_sub_le (e • x i + c) (e • x i)
    --> b : ‖e • x i + c - e • x i‖ ≤ ‖e • x i + c‖ + ‖e • x i‖
    simp [norm_smul, abs_of_pos e0] at b; /-> b : ‖c‖ ≤ ‖e • x i + c‖ + e * ‖x i‖ -/ linarith
  have h := apart (up := up) (nu := nu) i hF R (fun x h => ⟨by nlinarith [(su x h).1, norm_nonneg (x i)], (su x h).2⟩) (fun p g x => by
    --> p : ℕ;  g : (spinPerm N up p) i = i;  x : Fin N → Space
    --> ⊢ G (L (x ∘ ⇑(spinPerm N up p)) + C) = Numerics.qm_perm_sign N up p * G (L x + C)
    rw [← hp p g]; congr 1; funext j
    --> j : Fin N  ⊢ (L (x ∘ ⇑(spinPerm N up p)) + C) j = ((L x + C) ∘ ⇑(spinPerm N up p)) j
    by_cases n : j = i
    --> n : j = i
    · simp only [n, Function.comp, g, Mi]
    --> n : ¬j = i
    · rw [Mj _ _ n]; /-> ⊢ (x ∘ ⇑(spinPerm N up p)) j = ((L x + C) ∘ ⇑(spinPerm N up p)) j -/ exact (Mj _ _ fun k => n (Equiv.injective _ (k.trans g.symm))).symm)
  --> h : (molecule N up nu).groundEnergy * ∫ (x : Config N), G (L x + C) ^ 2 ≤ (molecule N up nu).energy fun x => G (L x + C)
  let D (x) := (∑ j, gradSqOf j G x)/2 + (molecule N up nu).potential x * G x ^ 2 - (molecule N up nu).groundEnergy * G x ^ 2
    - gradSqOf i G x / 2 - J nu i x * G x ^ 2 + e * (gradSqOf i G x / 2 + N * G x ^ 2)
  have iD : Integrable D := by unfold D; /-> ⊢ Integrable (fun x => (∑ j, gradSqOf j G x) / 2 + (molecule N up nu).potential x * G x ^ 2 - (molecule N up nu).groundEnergy * G x ^ 2 - gradSqOf i G x / 2 - J nu i x * G x ^ 2 + e * (gradSqOf i G x / 2 + ↑N * G x ^ 2)) volume -/ fun_prop
  haveI : (volume : Measure (Config N)).IsAddHaarMeasure := Measure.pi.isAddHaarMeasure _
  haveI : (Measure.map L volume).IsAddHaarMeasure := L.isAddHaarMeasure_map volume
  have mp := Measure.isAddLeftInvariant_eq_smul (Measure.map L volume) volume
  --> mp : Measure.map (⇑L) volume = (Measure.map (⇑L) volume).addHaarScalarFactor volume • volume
  have me : MeasurableEmbedding L := L.toHomeomorph.measurableEmbedding
  have iD' : Integrable fun x => D (L x + C) := by
    apply (me.integrable_map_iff (g := fun x => D (x + C))).1
    --> ⊢ Integrable (fun x => D (x + C)) (Measure.map (⇑L) volume)
    rw [mp]; /-> ⊢ Integrable (fun x => D (x + C)) ((Measure.map (⇑L) volume).addHaarScalarFactor volume • volume) -/ exact (iD.comp_add_right C).smul_measure_nnreal
  have p : 0 ≤ ∫ x, D (L x + C) := by
    rw [en, ← integral_const_mul, ← sub_nonneg] at h
    --> h : 0 ≤ (∫ (x : Config N), (∑ j, gradSqOf j (fun x => G (L x + C)) x) / 2 + (molecule N up nu).potential x * G (L x + C) ^ 2) - ∫ (a : Config N), (molecule N up nu).groundEnergy * G (L a + C) ^ 2
    have I (F : Config N → ℝ) (hF : Test F) : Integrable fun x => (∑ j, gradSqOf j F x)/2 + (molecule N up nu).potential x * F x ^ 2 := by fun_prop
    have I2 (F : Config N → ℝ) (hF : Test F) (a : ℝ) : Integrable fun x => a * F x ^ 2 := by fun_prop
    rw [← integral_sub (I _ hF) (I2 _ hF _)] at h
    --> h : 0 ≤ ∫ (a : Config N), (∑ j, gradSqOf j (fun x => G (L x + C)) a) / 2 + (molecule N up nu).potential a * G (L a + C) ^ 2 - …
    refine h.trans (integral_mono ((I _ hF).sub (I2 _ hF _)) iD' fun x => ?_)
    --> x : Config N
    --> ⊢ (∑ j, gradSqOf j (fun x => G (L x + C)) x) / 2 + (molecule N up nu).potential x * G (L x + C) ^ 2 - (molecule N up nu).groundEnergy * G (L x + C) ^ 2 ≤ D (L x + C)
    have u (j k) : L (unitOf j k) = (if j = i then e else 1) • unitOf j k := by
      funext a; rw [hL, Pi.smul_apply]; /-> a : Fin N  ⊢ (if a = i then e else 1) • unitOf j k a = (if j = i then e else 1) • unitOf j k a -/ by_cases g : a = j <;> simp [unitOf, g]
    have g (j) : gradSqOf j (fun x => G (L x + C)) x = gradSqOf j G (L x + C) + if j = i then (e^2-1) * gradSqOf i G (L x + C) else 0 := by
      simp only [gradSqOf, pd_affine, u]
      --> ⊢ ∑ x_1, pd ((if j = i then e else 1) • unitOf j x_1) G (L x + C) ^ 2 = ∑ k, pd (unitOf j k) G (L x + C) ^ 2 + if j = i then (e ^ 2 - 1) * ∑ k, pd (unitOf i k) G (L x + C) ^ 2 else 0
      split_ifs with n
      --> n : j = i  ⊢ ∑ x_1, pd (e • unitOf j x_1) G (L x + C) ^ 2 = … + …
      · simp [n, pd, mul_pow, ← mul_sum]; /-> ⊢ e ^ 2 * ∑ i_1, (fderiv ℝ G (L x + C)) (unitOf i i_1) ^ 2 = ∑ x_1, (fderiv ℝ G (L x + C)) (unitOf i x_1) ^ 2 + (e ^ 2 - 1) * ∑ x_1, (fderiv ℝ G (L x + C)) (unitOf i x_1) ^ 2 -/ ring
      --> n : ¬j = i  ⊢ ∑ x_1, pd (1 • unitOf j x_1) G (L x + C) ^ 2 = ∑ k, pd (unitOf j k) G (L x + C) ^ 2 + 0
      · simp
    have g0 : 0 ≤ gradSqOf i G (L x + C) := by unfold gradSqOf; /-> ⊢ 0 ≤ ∑ k, pd (unitOf i k) G (L x + C) ^ 2 -/ positivity
    have j : J nu i x * G (L x + C)^2 ≤ N * e * G (L x + C)^2 := by
      by_cases z : G (L x + C) = 0
      --> z : G (L x + C) = 0
      · simp [z]
      --> z : ¬G (L x + C) = 0
      gcongr
      --> ⊢ J nu i x ≤ ↑N * e
      have : ∑ j, 1/‖x i - x j‖ ≤ ∑ j : Fin N, e := sum_le_sum fun j _ => by
        --> j : Fin N;  x✝ : j ∈ univ  ⊢ 1 / ‖x i - x j‖ ≤ e
        by_cases n : j = i
        --> n : j = i
        · simp [n, e0.le]
        --> n : ¬j = i
        apply div_le_of_le_mul₀ (norm_nonneg _) e0.le
        --> ⊢ 1 ≤ e * ‖x i - x j‖
        nlinarith [(su x z).1, (su x z).2 j n, norm_sub_norm_le (x i) (x j)]
      rw [sum_const, card_fin, nsmul_eq_mul] at this
      --> this : ∑ j, 1 / ‖x i - x j‖ ≤ ↑N * e
      unfold J; /-> ⊢ ∑ j, 1 / ‖x i - x j‖ - Vn nu (x i) ≤ ↑N * e -/ linarith [hZ (x i)]
    simp only [g, sum_add_distrib, sum_ite_eq', mem_univ, if_true, D, molecule]
    linear_combination j + G (L x + C)^2 * rest (nu := nu) i x _ (Mj x) + (mul_nonneg (mul_nonneg e0.le (sub_nonneg.2 e1.le)) g0)/2
  rw [← me.integral_map (fun x => D (x + C)), mp, integral_smul_nnreal_measure, integral_add_right_eq_self, NNReal.smul_def, smul_eq_mul] at p
  --> p : 0 ≤ ↑((Measure.map (⇑L) volume).addHaarScalarFactor volume) * ∫ (x : Config N), D x ∂volume
  replace p := nonneg_of_mul_nonneg_right p (NNReal.coe_pos.2 (Measure.addHaarScalarFactor_pos_of_isAddHaarMeasure _ _))
  --> p : 0 ≤ ∫ (x : Config N), D x ∂volume
  rw [en]; unfold D at p; unfold B
  --> p : 0 ≤ ∫ (x : Config N), (∑ j, gradSqOf j G x) / 2 + (molecule N up nu).potential x * G x ^ 2 - (molecule N up nu).groundEnergy * G x ^ 2 - gradSqOf i G x / 2 - J nu i x * G x ^ 2 + e * (gradSqOf i G x / 2 + ↑N * G x ^ 2) ∂volume
  --> ⊢ … ≤ (∫ (x : Config N), (∑ j, gradSqOf j G x) / 2 + (molecule N up nu).potential x * G x ^ 2) + e * ((∫ (x : Config N), gradSqOf i G x) / 2 + ↑N * ∫ (x : Config N), G x ^ 2)
  rw [integral_add, integral_sub, integral_sub, integral_sub, integral_const_mul, integral_const_mul, integral_add (f := fun x => gradSqOf i G x/2), integral_const_mul, integral_div] at p
  rotate_left
  --> p : 0 ≤ ∫ (a : Config N), (∑ j, gradSqOf j G a) / 2 + (molecule N up nu).potential a * G a ^ 2 ∂volume - (molecule N up nu).groundEnergy * ∫ (a : Config N), G a ^ 2 ∂volume - ∫ (a : Config N), gradSqOf i G a / 2 ∂volume - ∫ (a : Config N), J nu i a * G a ^ 2 ∂volume + e * ∫ (a : Config N), gradSqOf i G a / 2 + ↑N * G a ^ 2 ∂volume
  --> ⊢ Integrable (fun x => gradSqOf i G x / 2) volume
  repeat fun_prop
  --> p : 0 ≤ ∫ (a : Config N), (∑ j, gradSqOf j G a) / 2 + (molecule N up nu).potential a * G a ^ 2 ∂volume - (molecule N up nu).groundEnergy * ∫ (a : Config N), G a ^ 2 ∂volume - (∫ (a : Config N), gradSqOf i G a ∂volume) / 2 - ∫ (a : Config N), J nu i a * G a ^ 2 ∂volume + e * ((∫ (a : Config N), gradSqOf i G a ∂volume) / 2 + ↑N * ∫ (a : Config N), G a ^ 2 ∂volume)
  linarith
def TT (F : Config N → ℝ) := ∑ i, ∫ x, gradSqOf i F x
lemma sandwich (N up nu) : ∃ C ≥ 0, ∀ F : Config N → ℝ, Test F → |(molecule N up nu).energy F - TT F/2| ≤ TT F/4 + C * ∫ x, F x^2 := by
  have m : Mild (molecule N up nu).potential := (Mild.coulomb nu).add (Mild.const _)
  obtain ⟨C, h⟩ := m.small (1/4) (by norm_num)
  --> C : ℝ
  --> h : ∀ (ψ : Config N → ℝ), Test ψ → ∫ (x : Config N), |(molecule N up nu).potential x| * ψ x ^ 2 ≤ (1 / 4 * ∑ i, ∫ (x : Config N), gradSqOf i ψ x) + C * ∫ (x : Config N), ψ x ^ 2
  refine ⟨|C|, abs_nonneg _, fun F hF => ?_⟩
  --> F : Config N → ℝ;  hF : Test F
  --> ⊢ |(molecule N up nu).energy F - TT F / 2| ≤ TT F / 4 + |C| * ∫ (x : Config N), F x ^ 2
  have e : (molecule N up nu).energy F - TT F/2 = ∫ x, (molecule N up nu).potential x * F x^2 := by
    rw [energy_eq m.weight hF.trial]; /-> ⊢ (∑ i, (∫ (x : Config N), gradSqOf i F x) / (2 * (molecule N up nu).mass i) + …) - TT F / 2 = ∫ (x : Fin N → Space), (molecule N up nu).potential x * F x ^ 2 -/ simp [TT, molecule, sum_div]
  rw [e]; refine abs_integral_le_integral_abs.trans ?_
  --> ⊢ ∫ (a : Fin N → Space), |(molecule N up nu).potential a * F a ^ 2| ≤ TT F / 4 + |C| * ∫ (x : Config N), F x ^ 2
  simp only [abs_mul, abs_sq, TT]
  --> ⊢ ∫ (a : Fin N → Space), |(molecule N up nu).potential a| * F a ^ 2 ≤ (∑ i, ∫ (x : Config N), gradSqOf i F x) / 4 + |C| * ∫ (x : Config N), F x ^ 2
  have : 0 ≤ ∫ x, F x^2 := by positivity
  nlinarith [h F hF, le_abs_self C]
def Bd (F : ℕ → Config N → ℝ) := ∃ C, ∀ n, Test (F n) ∧ ∫ x, F n x^2 ≤ 1 ∧ TT (F n) ≤ C
structure Cut (χ : Space → ℝ) : Prop where
  sm : ContDiff ℝ (⊤ : ℕ∞) χ
  te : Tempered χ
  le : ∀ y, χ y^2 ≤ 1
  gr : ∃ B ≥ 0, ∀ y, gradSq χ y ≤ B
variable {χ : Space → ℝ} {F : Config N → ℝ} {ψ : ℕ → Config N → ℝ}
lemma Cut.test (h : Cut χ) (hF : Test F) (i) : Test fun x => χ (x i) * F x := hF.smooth_mul (h.sm.comp (contDiff_apply ℝ Space i))
lemma Cut.der (h : Cut χ) (hF : Test F) (i j k x) : pd (unitOf j k) (fun x => χ (x i) * F x) x =
    (if i = j then pd (unit k) χ (x i) else 0) * F x + χ (x i) * pd (unitOf j k) F x := by
  have d : Differentiable ℝ χ := h.sm.differentiable (by simp)
  rw [pd_mul (by fun_prop) (by fun_prop), pd_particle _ _ _ (d _)]
lemma Bd.mul (b : Bd ψ) (h : Cut χ) (i) : Bd fun n x => χ (x i) * ψ n x := by
  obtain ⟨C, b⟩ := b
  --> C : ℝ;  b : ∀ (n : ℕ), Test (ψ n) ∧ ∫ (x : Config N), ψ n x ^ 2 ≤ 1 ∧ TT (ψ n) ≤ C
  obtain ⟨B, B0, hB⟩ := h.gr
  --> B : ℝ;  B0 : B ≥ 0;  hB : ∀ (y : Space), gradSq χ y ≤ B
  refine ⟨2*C+2*B, fun n => ?_⟩
  --> n : ℕ
  --> ⊢ Test ((fun n x => χ (x i) * ψ n x) n) ∧ ∫ (x : Config N), (fun n x => χ (x i) * ψ n x) n x ^ 2 ≤ 1 ∧ TT ((fun n x => χ (x i) * ψ n x) n) ≤ 2 * C + 2 * B
  obtain ⟨t, a, b⟩ := b n
  --> t : Test (ψ n);  a : ∫ (x : Config N), ψ n x ^ 2 ≤ 1;  b : TT (ψ n) ≤ C
  dsimp only; generalize ψ n = F at *
  --> F : Config N → ℝ;  t : Test F;  a : ∫ (x : Config N), F x ^ 2 ≤ 1;  b : TT F ≤ C
  --> ⊢ (Test fun x => χ (x i) * F x) ∧ ∫ (x : Config N), (χ (x i) * F x) ^ 2 ≤ 1 ∧ (TT fun x => χ (x i) * F x) ≤ 2 * C + 2 * B
  have t2 := h.test t i
  --> t2 : Test fun x => χ (x i) * F x
  have I (F : Config N → ℝ) (hF : Test F) : Integrable fun x => F x ^ 2 := by fun_prop
  have I2 (F : Config N → ℝ) (hF : Test F) (j) : Integrable (gradSqOf j F) := by fun_prop
  refine ⟨t2, (integral_mono (I _ t2) (I _ t) fun x => ?_).trans a, ?_⟩
  --> x : Config N  ⊢ (χ (x i) * F x) ^ 2 ≤ F x ^ 2
  · dsimp only; nlinarith [h.le (x i), sq_nonneg (F x)]
  --> ⊢ (TT fun x => χ (x i) * F x) ≤ 2 * C + 2 * B
  have : TT (fun x => χ (x i) * F x) ≤ ∑ j, ∫ x, (2 * gradSqOf j F x + (if i = j then 2*B else 0) * F x^2) := by
    refine sum_le_sum fun j _ => integral_mono (I2 _ t2 _) (((I2 _ t _).const_mul _).add ((I _ t).const_mul _)) fun x => ?_
    --> j : Fin N;  x✝ : j ∈ univ;  x : Config N
    --> ⊢ gradSqOf j (fun x => χ (x i) * F x) x ≤ 2 * gradSqOf j F x + (if i = j then 2 * B else 0) * F x ^ 2
    have k (a b : ℝ) : (a * F x + χ (x i) * b)^2 ≤ 2*b^2 + 2 * F x^2 * a^2 := by
      nlinarith [sq_nonneg (a * F x - χ (x i) * b), mul_le_mul_of_nonneg_right (h.le (x i)) (sq_nonneg b)]
    simp only [gradSqOf, h.der t]
    --> ⊢ ∑ x_1, ((if i = j then pd (unit x_1) χ (x i) else 0) * F x + χ (x i) * pd (unitOf j x_1) F x) ^ 2 ≤ 2 * ∑ k, pd (unitOf j k) F x ^ 2 + …
    refine (sum_le_sum fun _ _ => k _ _).trans ?_
    --> ⊢ ∑ i_1, (2 * pd (unitOf j i_1) F x ^ 2 + 2 * F x ^ 2 * (if i = j then pd (unit i_1) χ (x i) else 0) ^ 2) ≤ …
    simp only [sum_add_distrib, ← mul_sum]
    --> ⊢ 2 * ∑ i, pd (unitOf j i) F x ^ 2 + 2 * F x ^ 2 * ∑ i_1, … ≤ 2 * ∑ i, pd (unitOf j i) F x ^ 2 + …
    have := hB (x i); unfold gradSq at this
    --> this : ∑ k, pd (unit k) χ (x i) ^ 2 ≤ B
    split_ifs
    --> h✝ : i = j
    --> ⊢ 2 * ∑ i, pd (unitOf j i) F x ^ 2 + 2 * F x ^ 2 * ∑ x_1, pd (unit x_1) χ (x i) ^ 2 ≤ 2 * ∑ i, pd (unitOf j i) F x ^ 2 + 2 * B * F x ^ 2
    · nlinarith [sq_nonneg (F x)]
    --> h✝ : ¬i = j
    --> ⊢ 2 * ∑ i, pd (unitOf j i) F x ^ 2 + 2 * F x ^ 2 * ∑ x, 0 ^ 2 ≤ 2 * ∑ i, pd (unitOf j i) F x ^ 2 + 0 * F x ^ 2
    · simp
  simp only [integral_add ((I2 _ t _).const_mul _) ((I _ t).const_mul _), integral_const_mul] at this
  --> this : (TT fun x => χ (x i) * F x) ≤ ∑ x, ((2 * ∫ (a : Config N), gradSqOf x F a) + (if i = x then 2 * B else 0) * ∫ (a : Config N), F a ^ 2)
  simp [sum_add_distrib, ← mul_sum] at this
  --> this : (TT fun x => χ (x i) * F x) ≤ (2 * ∑ i, ∫ (a : Config N), gradSqOf i F a) + 2 * B * ∫ (a : Config N), F a ^ 2
  unfold TT at b; /-> b : ∑ i, ∫ (x : Config N), gradSqOf i F x ≤ C -/ nlinarith
structure MinS (up nu) (ψ : ℕ → Config N → ℝ) : Prop where
  t : ∀ n, Test (ψ n)
  p : ∀ n, Pauli up (ψ n)
  o : ∀ n, ∫ x, ψ n x^2 = 1
  le : ∀ n, (molecule N up nu).energy (ψ n) ≤ (molecule N up nu).energy (ψ 0)
  lim : Tendsto (fun n => (molecule N up nu).energy (ψ n)) atTop (𝓝 (molecule N up nu).groundEnergy)
lemma exMin (N up nu) : ∃ ψ : ℕ → Config N → ℝ, MinS up nu ψ := by
  have r := regular_molecule N up nu
  --> r : Regular (molecule N up nu)
  have ne : ∃ ψ, (molecule N up nu).IsState ψ := by
    by_contra! h
    --> h : ∀ (ψ : (Fin N → Space) → ℝ), ¬(molecule N up nu).IsState ψ  ⊢ False
    have := (r.le_groundEnergy_iff_states (E := (molecule N up nu).groundEnergy+1)).2 fun ψ g => (h ψ g).elim
    --> this : (molecule N up nu).groundEnergy + 1 ≤ (molecule N up nu).groundEnergy
    linarith
  obtain ⟨u, a, l, m⟩ := exists_seq_tendsto_sInf (S := (molecule N up nu).energy '' {ψ | (molecule N up nu).IsState ψ}) (Set.Nonempty.image _ ne)
    ⟨(molecule N up nu).groundEnergy, by rintro _ ⟨ψ, h, rfl⟩; /-> ψ : (Fin N → Space) → ℝ;  h : ψ ∈ {ψ | (molecule N up nu).IsState ψ}  ⊢ (molecule N up nu).groundEnergy ≤ (molecule N up nu).energy ψ -/ exact r.le_groundEnergy_iff_states.1 le_rfl ψ h⟩
  --> u : ℕ → ℝ;  a : Antitone u
  --> l : Tendsto u atTop (𝓝 (sInf ((molecule N up nu).energy '' {ψ | (molecule N up nu).IsState ψ})))
  --> m : ∀ (n : ℕ), u n ∈ (molecule N up nu).energy '' {ψ | (molecule N up nu).IsState ψ}
  choose ψ s e using m
  --> ψ : ℕ → (Fin N → Space) → ℝ;  s : ∀ (n : ℕ), ψ n ∈ {ψ | (molecule N up nu).IsState ψ}
  --> e : ∀ (n : ℕ), (molecule N up nu).energy (ψ n) = u n
  exact ⟨ψ, fun n => ⟨(s n).1, (s n).2.1⟩, fun n => (s n).2.2.1, fun n => (s n).2.2.2, fun n => by simpa only [e] using a n.zero_le, by simp only [e]; /-> ⊢ Tendsto (fun n => u n) atTop (𝓝 (molecule N up nu).groundEnergy) -/ exact l⟩
lemma MinS.bd (m : MinS up nu ψ) : Bd ψ := by
  obtain ⟨C, _, h⟩ := sandwich N up nu
  --> C : ℝ;  left✝ : C ≥ 0
  --> h : ∀ (F : Config N → ℝ), Test F → |(molecule N up nu).energy F - TT F / 2| ≤ TT F / 4 + C * ∫ (x : Config N), F x ^ 2
  refine ⟨4*(C+(molecule N up nu).energy (ψ 0)), fun n => ⟨m.t n, (m.o n).le, ?_⟩⟩
  --> n : ℕ  ⊢ TT (ψ n) ≤ 4 * (C + (molecule N up nu).energy (ψ 0))
  have := (abs_le.1 (h _ (m.t n))).1
  --> this : -(TT (ψ n) / 4 + C * ∫ (x : Config N), ψ n x ^ 2) ≤ (molecule N up nu).energy (ψ n) - TT (ψ n) / 2
  rw [m.o] at this; /-> this : -(TT (ψ n) / 4 + C * 1) ≤ (molecule N up nu).energy (ψ n) - TT (ψ n) / 2 -/ linarith [m.le n]
def QQ (up nu) (F G : Config N → ℝ) := form (molecule N up nu) F G - (molecule N up nu).groundEnergy * ∫ x, F x * G x
lemma MinS.weak (m : MinS up nu ψ) {G : ℕ → Config N → ℝ} (t : ∀ n, Test (G n)) (p : ∀ n, Pauli up (G n)) (C : ℝ)
    (b : ∀ n, QQ up nu (G n) (G n) ≤ C) : Tendsto (fun n => QQ up nu (G n) (ψ n)) atTop (𝓝 0) := by
  have pos (F : Config N → ℝ) (t : Test F) (p : Pauli up F) : 0 ≤ QQ up nu F F := by
    simpa [QQ, form_self, sq] using (regular_molecule N up nu).le_groundEnergy_iff.1 le_rfl F t p
  have l : Tendsto (fun n => QQ up nu (ψ n) (ψ n)) atTop (𝓝 0) := by
    simpa [QQ, form_self, ← sq, m.o] using m.lim.sub_const (molecule N up nu).groundEnergy
  refine squeeze_zero_norm (a := fun n => √(C * QQ up nu (ψ n) (ψ n))) (fun n => Real.abs_le_sqrt ?_) (by simpa using (l.const_mul C).sqrt)
  --> n : ℕ  ⊢ QQ up nu (G n) (ψ n) ^ 2 ≤ C * QQ up nu (ψ n) (ψ n)
  have t1 := t n; have t2 := m.t n
  --> t1 : Test (G n);  t2 : Test (ψ n)
  have := discrim_le_zero (a := QQ up nu (G n) (G n)) (b := 2 * QQ up nu (G n) (ψ n)) (c := QQ up nu (ψ n) (ψ n)) fun s => by
    --> s : ℝ  ⊢ 0 ≤ QQ up nu (G n) (G n) * (s * s) + 2 * QQ up nu (G n) (ψ n) * s + QQ up nu (ψ n) (ψ n)
    have h := pos (fun x => s * G n x + ψ n x) ((t1.const_mul _).add t2) (fun i j a b x => by simp only [p n i j a b, m.p n i j a b]; /-> i j : Fin N;  a : i ≠ j;  b : ↑i < up ↔ ↑j < up;  x : Fin N → Space  ⊢ s * -G n x + -ψ n x = -(s * G n x + ψ n x) -/ ring)
    --> h : 0 ≤ QQ up nu (fun x => s * G n x + ψ n x) fun x => s * G n x + ψ n x
    have T (i) (_ : i ∈ (univ : Finset (Fin 2))) : Trial (![G n, ψ n] i) := by fin_cases i; /-> x✝ : (fun i => i) ⟨0, ⋯⟩ ∈ univ  ⊢ Trial (![G n, ψ n] ((fun i => i) ⟨0, ⋯⟩)) -/ exacts [t1.trial, t2.trial]
    have a := form_sum_sum (Weight.molecule up nu) univ univ ![s,1] ![s,1] T T
    --> a : (form (molecule N up nu) (fun x => ∑ i, ![s, 1] i * ![G n, ψ n] i x) fun x => ∑ j, ![s, 1] j * ![G n, ψ n] j x) = ∑ i, ∑ j, ![s, 1] i * form (molecule N up nu) (![G n, ψ n] i) (![G n, ψ n] j) * ![s, 1] j
    have b := integral_sum_mul_sum (μ := volume) univ univ ![s,1] ![s,1] fun i a j b => ((T i a).mul_tempered (T j b).tempered).integrable
    --> b : ∫ (x : Config N), (∑ i, ![s, 1] i * ![G n, ψ n] i x) * ∑ j, ![s, 1] j * ![G n, ψ n] j x = ∑ i, ∑ j, (![s, 1] i * ∫ (x : Config N), ![G n, ψ n] i x * ![G n, ψ n] j x) * ![s, 1] j
    simp [Fin.sum_univ_two] at a b
    --> a : (form (molecule N up nu) (fun x => s * G n x + ψ n x) fun x => s * G n x + ψ n x) = s * form (molecule N up nu) (G n) (G n) * s + s * form (molecule N up nu) (G n) (ψ n) + (form (molecule N up nu) (ψ n) (G n) * s + form (molecule N up nu) (ψ n) (ψ n))
    --> b : ∫ (x : Config N), (s * G n x + ψ n x) * (s * G n x + ψ n x) = ((s * ∫ (x : Config N), G n x * G n x) * s + s * ∫ (x : Config N), G n x * ψ n x) + ((∫ (x : Config N), ψ n x * G n x) * s + ∫ (x : Config N), ψ n x * ψ n x)
    simp only [QQ, a, b, show form (molecule N up nu) (ψ n) (G n) = form _ (G n) (ψ n) from form_comm, mul_comm (ψ n _) (G n _)] at h ⊢
    --> h : 0 ≤ s * form (molecule N up nu) (G n) (G n) * s + s * form (molecule N up nu) (G n) (ψ n) + (form (molecule N up nu) (G n) (ψ n) * s + form (molecule N up nu) (ψ n) (ψ n)) - (molecule N up nu).groundEnergy * (((s * ∫ (x : Config N), G n x * G n x) * s + s * ∫ (x : Config N), G n x * ψ n x) + ((∫ (x : Config N), G n x * ψ n x) * s + ∫ (x : Config N), ψ n x * ψ n x))
    --> ⊢ 0 ≤ (form (molecule N up nu) (G n) (G n) - (molecule N up nu).groundEnergy * ∫ (x : Config N), G n x * G n x) * (s * s) + 2 * (form (molecule N up nu) (G n) (ψ n) - (molecule N up nu).groundEnergy * ∫ (x : Config N), G n x * ψ n x) * s + (form (molecule N up nu) (ψ n) (ψ n) - (molecule N up nu).groundEnergy * ∫ (x : Config N), ψ n x * ψ n x)
    linarith
  --> this : discrim (QQ up nu (G n) (G n)) (2 * QQ up nu (G n) (ψ n)) (QQ up nu (ψ n) (ψ n)) ≤ 0
  unfold discrim at this
  --> this : (2 * QQ up nu (G n) (ψ n)) ^ 2 - 4 * QQ up nu (G n) (G n) * QQ up nu (ψ n) (ψ n) ≤ 0
  nlinarith [b n, pos _ t2 (m.p n)]
lemma Bd.sum {G : Fin N → ℕ → Config N → ℝ} (b : ∀ i, Bd (G i)) : ∃ C, ∀ n, QQ up nu (fun x => ∑ i, G i n x) (fun x => ∑ i, G i n x) ≤ C := by
  choose B b using b
  --> B : Fin N → ℝ
  --> b : ∀ (i : Fin N) (n : ℕ), Test (G i n) ∧ ∫ (x : Config N), G i n x ^ 2 ≤ 1 ∧ TT (G i n) ≤ B i
  obtain ⟨C, C0, h⟩ := sandwich N up nu
  --> C : ℝ;  C0 : C ≥ 0
  --> h : ∀ (F : Config N → ℝ), Test F → |(molecule N up nu).energy F - TT F / 2| ≤ TT F / 4 + C * ∫ (x : Config N), F x ^ 2
  refine ⟨3/4 * (N * ∑ i, B i) + (C + |(molecule N up nu).groundEnergy|) * (N * ∑ _i : Fin N, (1:ℝ)), fun n => ?_⟩
  --> n : ℕ  ⊢ … ≤ 3 / 4 * (↑N * ∑ i, B i) + (C + |(molecule N up nu).groundEnergy|) * (↑N * ∑ _i, 1)
  have t i := (b i n).1
  --> t : ∀ (i : Fin N), Test (G i n)
  have k (f : Fin N → Config N → ℝ) (t : ∀ i, Test (f i)) : ∫ x, (∑ i, f i x)^2 ≤ N * ∑ i, ∫ x, f i x^2 := by
    rw [← integral_finsetSum _ (fun i _ => by fun_prop), ← integral_const_mul]
    --> ⊢ ∫ (x : Config N), (∑ i, f i x) ^ 2 ≤ ∫ (a : Config N), ↑N * ∑ i, f i a ^ 2
    exact integral_mono (by fun_prop) (by fun_prop) fun x => by simpa using sq_sum_le_card_mul_sum_sq (s := univ) (f := fun i => f i x)
  have a : ∫ x, (∑ i, G i n x)^2 ≤ N * ∑ _i : Fin N, (1:ℝ) := (k _ t).trans (by gcongr with i; /-> i : Fin N;  a✝ : i ∈ univ  ⊢ ∫ (x : Config N), G i n x ^ 2 ≤ 1 -/ exact (b i n).2.1)
  have ts : Test fun x => ∑ i, G i n x := Test.sum _ fun i _ => t i
  have e (F : Config N → ℝ) (t : Test F) : TT F = ∑ j : Fin N × Fin 3, ∫ x, pd (unitOf j.1 j.2) F x^2 := by
    simp (disch := fun_prop) only [TT, gradSqOf, integral_finsetSum, Fintype.sum_prod_type]
  have c : TT (fun x => ∑ i, G i n x) ≤ N * ∑ i, B i := by
    rw [e _ ts]
    --> ⊢ ∑ j, ∫ (x : Config N), pd (unitOf j.1 j.2) (fun x => ∑ i, G i n x) x ^ 2 ≤ ↑N * ∑ i, B i
    simp only [pd_sum (u := fun i => G i n) univ (fun i _ => (t i).differentiable _)]
    --> ⊢ ∑ x, ∫ (x_1 : Config N), (∑ i, pd (unitOf x.1 x.2) (G i n) x_1) ^ 2 ≤ ↑N * ∑ i, B i
    refine (sum_le_sum fun j _ => k _ fun i => (t i).pd _).trans ?_
    --> ⊢ ∑ i, ↑N * ∑ i_1, ∫ (x : Config N), pd (unitOf i.1 i.2) (G i_1 n) x ^ 2 ≤ ↑N * ∑ i, B i
    rw [← mul_sum, sum_comm]; gcongr with i
    --> i : Fin N;  a✝ : i ∈ univ  ⊢ ∑ x, ∫ (x_1 : Config N), pd (unitOf x.1 x.2) (G i n) x_1 ^ 2 ≤ B i
    rw [← e _ (t i)]; /-> ⊢ TT (G i n) ≤ B i -/ exact (b i n).2.2
  have d := (abs_le.1 (h _ ts)).2
  --> d : ((molecule N up nu).energy fun x => ∑ i, G i n x) - (TT fun x => ∑ i, G i n x) / 2 ≤ (TT fun x => ∑ i, G i n x) / 4 + C * ∫ (x : Config N), (∑ i, G i n x) ^ 2
  have z : 0 ≤ ∫ x, (∑ i, G i n x)^2 := by positivity
  simp only [QQ, form_self, ← sq]
  --> ⊢ ((molecule N up nu).energy fun x => ∑ i, G i n x) - (molecule N up nu).groundEnergy * ∫ (x : Config N), (∑ i, G i n x) ^ 2 ≤ …
  linarith [mul_le_mul_of_nonneg_left a (add_nonneg C0 (abs_nonneg (molecule N up nu).groundEnergy)), mul_le_mul_of_nonneg_left (neg_abs_le (molecule N up nu).groundEnergy) z]
lemma MinS.small (m : MinS up nu ψ) (h : Cut χ) :
    Tendsto (fun n => ∑ i, QQ up nu (fun x => χ (x i) * (χ (x i) * ψ n x)) (ψ n)) atTop (𝓝 0) := by
  obtain ⟨C, b⟩ := Bd.sum (up := up) (nu := nu) fun i => (m.bd.mul h i).mul h i
  --> C : ℝ
  --> b : ∀ (n : ℕ), (QQ up nu (fun x => ∑ i, χ (x i) * (χ (x i) * ψ n x)) fun x => ∑ i, χ (x i) * (χ (x i) * ψ n x)) ≤ C
  have t n i := h.test (h.test (m.t n) i) i
  --> t : ∀ (n : ℕ) (i : Fin N), Test fun x => χ (x i) * (χ (x i) * ψ n x)
  refine (m.weak (fun n => Test.sum _ fun i _ => t n i) (fun n i j a b x => ?_) C b).congr fun n => ?_
  --> n : ℕ;  i j : Fin N;  a : i ≠ j;  b : ↑i < up ↔ ↑j < up;  x : Fin N → Space
  --> ⊢ ∑ i_1, χ ((x ∘ ⇑(Equiv.swap i j)) i_1) * (χ ((x ∘ ⇑(Equiv.swap i j)) i_1) * ψ n (x ∘ ⇑(Equiv.swap i j))) = -∑ i, χ (x i) * (χ (x i) * ψ n x)
  · simp only [m.p n i j a b, mul_neg, sum_neg_distrib, neg_inj]
    --> ⊢ ∑ x_1, χ ((x ∘ ⇑(Equiv.swap i j)) x_1) * (χ ((x ∘ ⇑(Equiv.swap i j)) x_1) * ψ n x) = ∑ i, χ (x i) * (χ (x i) * ψ n x)
    exact Equiv.sum_comp (Equiv.swap i j) fun i => χ (x i) * (χ (x i) * ψ n x)
  --> n : ℕ  ⊢ QQ up nu (fun x => ∑ i, χ (x i) * (χ (x i) * ψ n x)) (ψ n) = …
  · simp only [QQ, sum_sub_distrib, ← mul_sum, sum_mul]
    --> ⊢ form (molecule N up nu) … (ψ n) - (molecule N up nu).groundEnergy * ∫ (x : Config N), ∑ i, χ (x i) * (χ (x i) * ψ n x) * ψ n x = ∑ x, form (molecule N up nu) (fun x_1 => χ (x_1 x) * (χ (x_1 x) * ψ n x_1)) (ψ n) - (molecule N up nu).groundEnergy * ∑ i, ∫ (x : Config N), χ (x i) * (χ (x i) * ψ n x) * ψ n x
    rw [integral_finsetSum _ fun i _ => ((t n i).mul_smooth (m.t n).smooth).integrable]
    --> ⊢ … - (molecule N up nu).groundEnergy * ∑ i, ∫ (a : Config N), χ (a i) * (χ (a i) * ψ n a) * ψ n a = …
    congr 1
    --> ⊢ form (molecule N up nu) (fun x => ∑ i, χ (x i) * (χ (x i) * ψ n x)) (ψ n) = ∑ x, form (molecule N up nu) (fun x_1 => χ (x_1 x) * (χ (x_1 x) * ψ n x_1)) (ψ n)
    simpa using form_sum_sum (Weight.molecule up nu) univ {()} (fun _ => 1) (fun _ => 1) (fun i _ => (t n i).trial) (fun _ _ => (m.t n).trial)
lemma Cut.rem (h : Cut χ) (hZ : ∀ y, 0 ≤ Vn nu y) (t : Test F) (p : Pauli up F) (i) :
    (∫ x, gradSqOf i (fun x => χ (x i) * F x) x)/2 + (∫ x, J nu i x * (χ (x i) * F x)^2) - (∫ x, gradSq χ (x i) * F x^2)/2 ≤
      QQ up nu (fun x => χ (x i) * (χ (x i) * F x)) F := by
  have t1 := h.test t i
  --> t1 : Test fun x => χ (x i) * F x
  have te := h.te
  --> te : Tempered χ
  have r := removal (up := up) hZ i t1 fun q e x => by simp only [pauli_spinPerm p, Function.comp_apply, e]; /-> q : ℕ;  e : (spinPerm N up q) i = i;  x : Fin N → Space  ⊢ χ (x i) * (Numerics.qm_perm_sign N up q * F x) = Numerics.qm_perm_sign N up q * (χ (x i) * F x) -/ ring
  --> r : ((molecule N up nu).groundEnergy * ∫ (x : Config N), (χ (x i) * F x) ^ 2) + (∫ (x : Config N), gradSqOf i (fun x => χ (x i) * F x) x) / 2 + ∫ (x : Config N), J nu i x * (χ (x i) * F x) ^ 2 ≤ (molecule N up nu).energy fun x => χ (x i) * F x
  have I (G : Config N → ℝ) (g : Test G) : Integrable fun x => ∑ i, ∑ k, pd (unitOf i k) G x * pd (unitOf i k) F x / (2 * (molecule N up nu).mass i) + (molecule N up nu).potential x * (G x * F x) := by fun_prop
  have e : (molecule N up nu).energy (fun x => χ (x i) * F x) = form (molecule N up nu) (fun x => χ (x i) * (χ (x i) * F x)) F + (∫ x, gradSq χ (x i) * F x^2)/2 := by
    have sl : Slow fun x : Config N => gradSq χ (x i) := (Slow.gradSq te).comp (by fun_prop)
    rw [← form_self, form, form, ← integral_div, ← integral_add (I _ (h.test t1 i)) ((Rapid.slow_mul (by fun_prop) sl).integrable.div_const _)]
    congr 1; funext x
    --> x : Config N
    --> ⊢ ∑ i_1, ∑ k, pd (unitOf i_1 k) (fun x => χ (x i) * F x) x * pd (unitOf i_1 k) (fun x => χ (x i) * F x) x / (2 * (molecule N up nu).mass i_1) + (molecule N up nu).potential x * (χ (x i) * F x * (χ (x i) * F x)) = ∑ i_1, ∑ k, pd (unitOf i_1 k) … x * pd (unitOf i_1 k) F x / (2 * (molecule N up nu).mass i_1) + (molecule N up nu).potential x * (χ (x i) * (χ (x i) * F x) * F x) + gradSq χ (x i) * F x ^ 2 / 2
    rw [add_right_comm]; congr 1; swap; /-> ⊢ (molecule N up nu).potential x * (χ (x i) * F x * (χ (x i) * F x)) = (molecule N up nu).potential x * (χ (x i) * (χ (x i) * F x) * F x) -/ ring
    --> ⊢ … = … + gradSq χ (x i) * F x ^ 2 / 2
    rw [← Fintype.sum_ite_eq i (fun _ => gradSq χ (x i) * F x^2/2), ← sum_add_distrib]
    --> ⊢ … = ∑ x_1, (∑ k, pd (unitOf x_1 k) … x * pd (unitOf x_1 k) F x / (2 * (molecule N up nu).mass x_1) + if i = x_1 then gradSq χ (x i) * F x ^ 2 / 2 else 0)
    refine sum_congr rfl fun j _ => ?_
    --> j : Fin N;  x✝ : j ∈ univ
    --> ⊢ ∑ k, pd (unitOf j k) (fun x => χ (x i) * F x) x * pd (unitOf j k) (fun x => χ (x i) * F x) x / (2 * (molecule N up nu).mass j) = ∑ k, pd (unitOf j k) … x * pd (unitOf j k) F x / (2 * (molecule N up nu).mass j) + if i = j then gradSq χ (x i) * F x ^ 2 / 2 else 0
    simp only [h.der t1, h.der t, gradSq, Fin.sum_univ_three, molecule]
    split_ifs <;> ring
  have e2 (x : Config N) : χ (x i) * (χ (x i) * F x) * F x = (χ (x i) * F x)^2 := by ring
  simp only [QQ, e2]; /-> ⊢ … ≤ form (molecule N up nu) … F - (molecule N up nu).groundEnergy * ∫ (x : Config N), (χ (x i) * F x) ^ 2 -/ linarith
def Le (ψ : ℕ → Config N → ℝ) (V : Config N → ℝ) (c : ℝ) := Weight V ∧ ∃ e : ℕ → ℝ, Tendsto e atTop (𝓝 c) ∧ ∀ n, ∫ x, V x * ψ n x^2 ≤ e n
lemma MinS.sum (m : MinS up nu ψ) (s : Finset ℕ) {V : ℕ → Config N → ℝ} {a c : ℕ → ℝ} (ha : ∀ k ∈ s, 0 ≤ a k) (h : ∀ k ∈ s, Le ψ (V k) (c k)) :
    Le ψ (fun x => ∑ k ∈ s, a k * V k x) (∑ k ∈ s, a k * c k) := by
  choose! w e l b using h
  --> w : ∀ k ∈ s, Weight (V k);  e : ℕ → ℕ → ℝ;  l : ∀ k ∈ s, Tendsto (e k) atTop (𝓝 (c k))
  --> b : ∀ k ∈ s, ∀ (n : ℕ), ∫ (x : Config N), V k x * ψ n x ^ 2 ≤ e k n
  refine ⟨Weight.sum _ fun k hk => (w k hk).const_mul _, _, tendsto_finset_sum s fun k hk => (l k hk).const_mul (a k), fun n => ?_⟩
  --> n : ℕ  ⊢ ∫ (x : Config N), (fun x => ∑ k ∈ s, a k * V k x) x * ψ n x ^ 2 ≤ ∑ c ∈ s, a c * e c n
  have t := m.t n
  --> t : Test (ψ n)
  simp only [sum_mul, mul_assoc]
  --> ⊢ ∫ (x : Config N), ∑ x_1 ∈ s, a x_1 * (V x_1 x * ψ n x ^ 2) ≤ ∑ c ∈ s, a c * e c n
  rw [integral_finsetSum _ fun k hk => by have := w k hk; /-> k : ℕ;  hk : k ∈ s;  this : Weight (V k)  ⊢ Integrable (fun x => a k * (V k x * ψ n x ^ 2)) volume -/ fun_prop]
  --> ⊢ ∑ i ∈ s, ∫ (a_1 : Config N), a i * (V i a_1 * ψ n a_1 ^ 2) ≤ ∑ c ∈ s, a c * e c n
  exact sum_le_sum fun k hk => by rw [integral_const_mul]; /-> k : ℕ;  hk : k ∈ s  ⊢ a k * ∫ (a : Config N), V k a * ψ n a ^ 2 ≤ a k * e k n -/ exact mul_le_mul_of_nonneg_left (b k hk n) (ha k hk)
lemma MinS.fin (m : MinS up nu ψ) {V c} (d : ℝ) (nu') (h : Le ψ V c)
    (g : ∀ᵐ x, (molecule N up nu').potential x ≤ (molecule N up nu).potential x + V x + d) :
    (molecule N up nu').groundEnergy ≤ (molecule N up nu).groundEnergy + c + d := by
  obtain ⟨w, e, l, b⟩ := h
  --> w : Weight V;  e : ℕ → ℝ;  l : Tendsto e atTop (𝓝 c)
  --> b : ∀ (n : ℕ), ∫ (x : Config N), V x * ψ n x ^ 2 ≤ e n
  refine ge_of_tendsto' ((m.lim.add l).add_const d) fun n => ?_
  --> n : ℕ  ⊢ (molecule N up nu').groundEnergy ≤ (molecule N up nu).energy (ψ n) + e n + d
  have t := m.t n
  --> t : Test (ψ n)
  have a := (regular_molecule N up nu').le_groundEnergy_iff.1 le_rfl _ t (m.p n)
  --> a : (molecule N up nu').groundEnergy * ∫ (x : Fin N → Space), ψ n x ^ 2 ≤ (molecule N up nu').energy (ψ n)
  have k : ∫ x, (molecule N up nu').potential x * ψ n x^2 ≤ ∫ x, ((molecule N up nu).potential x * ψ n x^2 + V x * ψ n x^2 + d * ψ n x^2) :=
    integral_mono_ae (by fun_prop) (by fun_prop) (g.mono fun x h => by dsimp only; /-> x : Fin N → Space;  h : (molecule N up nu').potential x ≤ (molecule N up nu).potential x + V x + d  ⊢ (molecule N up nu').potential x * ψ n x ^ 2 ≤ (molecule N up nu).potential x * ψ n x ^ 2 + V x * ψ n x ^ 2 + d * ψ n x ^ 2 -/ nlinarith [sq_nonneg (ψ n x)])
  have I {V : Config N → ℝ} (w : Weight V) : Integrable fun x => V x * ψ n x^2 := (w.mul_rapid (by simpa only [sq] using t.rapid.mul_slow t.slow)).integrable
  rw [integral_add (by exact (I (Weight.molecule _ _)).add (I w)) (I (Weight.const d)), integral_add (I (Weight.molecule _ _)) (I w), integral_const_mul] at k
  --> k : … ≤ ((∫ (a : Config N), (molecule N up nu).potential a * ψ n a ^ 2) + ∫ (a : Config N), V a * ψ n a ^ 2) + d * ∫ (a : Config N), ψ n a ^ 2
  rw [m.o] at k a
  --> a : (molecule N up nu').groundEnergy * 1 ≤ (molecule N up nu').energy (ψ n)
  --> k : ∫ (x : Fin N → Space), (molecule N up nu').potential x * ψ n x ^ 2 ≤ ((∫ (a : Config N), (molecule N up nu).potential a * ψ n a ^ 2) + ∫ (a : Config N), V a * ψ n a ^ 2) + d * 1
  rw [energy_eq (Weight.molecule _ _) t.trial] at a ⊢
  --> a : … ≤ ∑ i, (∫ (x : Config N), gradSqOf i (ψ n) x) / (2 * (molecule N up nu').mass i) + ∫ (x : Fin N → Space), (molecule N up nu').potential x * ψ n x ^ 2
  --> ⊢ (molecule N up nu').groundEnergy ≤ (∑ i, (∫ (x : Config N), gradSqOf i (ψ n) x) / (2 * (molecule N up nu).mass i) + ∫ (x : Fin N → Space), (molecule N up nu).potential x * ψ n x ^ 2) + e n + d
  have : (molecule N up nu').mass = (molecule N up nu).mass := rfl
  rw [this] at a; /-> a : … ≤ ∑ i, … / (2 * (molecule N up nu).mass i) + … -/ linarith [b n]
end W
end
end

-- Module Pie
section
noncomputable section
namespace W
open QM Finset Filter Topology Numerics
variable {N up : ℕ} {nu : List (ℝ × Space)} {χ : Space → ℝ} {ψ : ℕ → Config N → ℝ} {b w : ℝ}
lemma MinS.piece (m : MinS up nu ψ) (hZ : ∀ y, 0 ≤ Vn nu y) (h : Cut χ) {ι : Type} (s : Finset ι) (w : ι → ℝ) (f : ι → Space → ℝ)
    (v : Space → ℝ) (e : ℝ) (hv : Weight v) (hf : ∀ a, Rapid (f a)) (hw : ∀ a ∈ s, 0 ≤ w a)
    (H : ∀ u, Test u → e * (∫ y, u y^2) - ∑ a ∈ s, w a * (∫ y, f a y * u y)^2 ≤ form₁ v u u) :
    Le ψ (fun x => ∑ i, ((J nu i x + e - v (x i)) * χ (x i)^2 - gradSq χ (x i)/2)) (2 * ∑ a ∈ s, w a * ∫ y, (χ y * f a y)^2) := by
  classical
  have te := h.te
  --> te : Tempered χ
  have sl := Slow.gradSq te
  --> sl : Slow (gradSq χ)
  have R n i := h.rem hZ (m.t n) (m.p n) i
  --> R : ∀ (n : ℕ) (i : Fin N), ((∫ (x : Config N), gradSqOf i (fun x => χ (x i) * ψ n x) x) / 2 + ∫ (x : Config N), J nu i x * (χ (x i) * ψ n x) ^ 2) - (∫ (x : Config N), gradSq χ (x i) * ψ n x ^ 2) / 2 ≤ QQ up nu (fun x => χ (x i) * (χ (x i) * ψ n x)) (ψ n)
  generalize gradSq χ = g at *
  --> g : Space → ℝ;  sl : Slow g
  --> R : ∀ (n : ℕ) (i : Fin N), … - (∫ (x : Config N), g (x i) * ψ n x ^ 2) / 2 ≤ …
  --> ⊢ Le ψ (fun x => ∑ i, (… - g (x i) / 2)) …
  have wi (i : Fin N) : Weight fun x => (J nu i x + e - v (x i)) * χ (x i)^2 - g (x i)/2 := by fun_prop
  have l := (m.small h).add_const (2 * ∑ a ∈ s, w a * ∫ y, (χ y * f a y)^2)
  --> l : Tendsto (fun x => ∑ i, QQ up nu (fun x_1 => χ (x_1 i) * (χ (x_1 i) * ψ x x_1)) (ψ x) + 2 * ∑ a ∈ s, w a * ∫ (y : Space), (χ y * f a y) ^ 2) atTop (𝓝 (0 + 2 * ∑ a ∈ s, w a * ∫ (y : Space), (χ y * f a y) ^ 2))
  rw [zero_add] at l
  --> l : Tendsto … atTop (𝓝 (2 * …))
  refine ⟨Weight.sum _ fun i _ => wi i, _, l, fun n => ?_⟩
  --> n : ℕ
  --> ⊢ ∫ (x : Config N), … x * ψ n x ^ 2 ≤ ∑ i, QQ up nu (fun x => χ (x i) * (χ (x i) * ψ n x)) (ψ n) + 2 * …
  have t := m.t n; have p := m.p n; have o := m.o n; replace R := R n
  --> t : Test (ψ n);  p : Pauli up (ψ n);  o : ∫ (x : Config N), ψ n x ^ 2 = 1;  R : ∀ (i : Fin N), …
  generalize ψ n = F at *
  --> F : Config N → ℝ;  t : Test F;  p : Pauli up F;  o : ∫ (x : Config N), F x ^ 2 = 1
  --> R : ∀ (i : Fin N), ((∫ (x : Config N), gradSqOf i (fun x => χ (x i) * F x) x) / 2 + ∫ (x : Config N), J nu i x * (χ (x i) * F x) ^ 2) - (∫ (x : Config N), g (x i) * F x ^ 2) / 2 ≤ QQ up nu (fun x => χ (x i) * (χ (x i) * F x)) F
  --> ⊢ ∫ (x : Config N), … * F x ^ 2 ≤ ∑ i, QQ up nu (fun x => χ (x i) * (χ (x i) * F x)) F + …
  have k (i) : ∫ x, ((J nu i x + e - v (x i)) * χ (x i)^2 - g (x i)/2) * F x^2 ≤ QQ up nu (fun x => χ (x i) * (χ (x i) * F x)) F + ∑ a ∈ s, w a * rdm₁ F i (fun y => χ y * f a y) (fun y => χ y * f a y) := by
    have a := lift₁ (t := s) (M := fun a b => if a = b then w a else 0) (e := e) (h.test t i) i hv (fun a _ => (hf a).weight) (fun u hu => by
      --> u : Space → ℝ;  hu : Test u
      --> ⊢ e * ∫ (y : Space), u y ^ 2 ≤ form₁ v u u + ∑ a ∈ s, ∑ b ∈ s, (if a = b then w a else 0) * ((∫ (y : Space), f a y * u y) * ∫ (y : Space), f b y * u y)
      simpa +contextual [sq] using H u hu)
    --> a : e * ∫ (x : Config N), (χ (x i) * F x) ^ 2 ≤ ((∫ (x : Config N), gradSqOf i (fun x => χ (x i) * F x) x) / 2 + ∫ (x : Config N), v (x i) * (χ (x i) * F x) ^ 2) + ∑ a ∈ s, ∑ b ∈ s, (if a = b then w a else 0) * rdm₁ (fun x => χ (x i) * F x) i (f a) (f b)
    have r (f) : rdm₁ (fun x => χ (x i) * F x) i f f = rdm₁ F i (fun y => χ y * f y) (fun y => χ y * f y) := by
      simp only [rdm₁, Function.update_self, ← mul_assoc, mul_comm (f _) (χ _)]
    simp +contextual only [ite_mul, zero_mul, sum_ite_eq, if_true, r] at a
    --> a : … ≤ … + ∑ x ∈ s, w x * rdm₁ F i (fun y => χ y * f x y) fun y => χ y * f x y
    have q (x) : ((J nu i x + e - v (x i)) * χ (x i)^2 - g (x i)/2) * F x^2 = J nu i x * (χ (x i) * F x)^2 + e * (χ (x i) * F x)^2 - v (x i) * (χ (x i) * F x)^2 - g (x i) * F x^2/2 := by ring
    simp only [q]
    --> ⊢ ∫ (x : Config N), J nu i x * (χ (x i) * F x) ^ 2 + e * (χ (x i) * F x) ^ 2 - v (x i) * (χ (x i) * F x) ^ 2 - g (x i) * F x ^ 2 / 2 ≤ …
    simp (disch := fun_prop) only [integral_add, integral_sub, integral_const_mul, integral_div]
    --> ⊢ (((∫ (a : Config N), J nu i a * (χ (a i) * F a) ^ 2) + e * ∫ (a : Config N), (χ (a i) * F a) ^ 2) - ∫ (a : Config N), v (a i) * (χ (a i) * F a) ^ 2) - (∫ (a : Config N), g (a i) * F a ^ 2) / 2 ≤ …
    linarith [R i]
  simp only [sum_mul]
  --> ⊢ ∫ (x : Config N), ∑ i, … * F x ^ 2 ≤ …
  rw [integral_finsetSum _ fun i _ => ((wi i).mul_rapid (by fun_prop)).integrable]
  --> ⊢ ∑ i, ∫ (a : Config N), ((J nu i a + e - v (a i)) * χ (a i) ^ 2 - g (a i) / 2) * F a ^ 2 ≤ …
  refine (sum_le_sum fun i _ => k i).trans ?_
  --> ⊢ ∑ i, (… + ∑ a ∈ s, w a * rdm₁ F i (fun y => χ y * f a y) fun y => χ y * f a y) ≤ ∑ i, QQ up nu (fun x => χ (x i) * (χ (x i) * F x)) F + …
  rw [sum_add_distrib, add_le_add_iff_left, sum_comm, mul_sum]
  --> ⊢ (∑ y ∈ s, ∑ x, w y * rdm₁ F x (fun y_1 => χ y_1 * f y y_1) fun y_1 => χ y_1 * f y y_1) ≤ ∑ i ∈ s, 2 * (w i * ∫ (y : Space), (χ y * f i y) ^ 2)
  refine sum_le_sum fun a ha => ?_
  --> a : ι;  ha : a ∈ s
  --> ⊢ (∑ x, w a * rdm₁ F x (fun y => χ y * f a y) fun y => χ y * f a y) ≤ 2 * (w a * ∫ (y : Space), (χ y * f a y) ^ 2)
  have z s := neg_le_neg (spinRdm₁_le s p t.rapid ((hf a).slow_mul te.slow))
  --> z : ∀ (s : ℕ), -((∫ (y : Space), (χ y * f a y) ^ 2) * ∫ (x : Config N), F x ^ 2) ≤ -spinRdm₁ up F s (fun x => χ x * f a x) fun x => χ x * f a x
  simp only [spinRdm₁, ← sum_neg_distrib, o] at z
  --> z : ∀ (s : ℕ), -((∫ (y : Space), (χ y * f a y) ^ 2) * 1) ≤ ∑ x with spin up x = s, -rdm₁ F x (fun x => χ x * f a x) fun x => χ x * f a x
  have := add_spins (z 0) (z 1)
  --> this : -((∫ (y : Space), (χ y * f a y) ^ 2) * 1) + -((∫ (y : Space), (χ y * f a y) ^ 2) * 1) ≤ ∑ i, -rdm₁ F i (fun x => χ x * f a x) fun x => χ x * f a x
  rw [sum_neg_distrib] at this
  --> this : … ≤ -∑ x, rdm₁ F x (fun x => χ x * f a x) fun x => χ x * f a x
  rw [← mul_sum]; /-> ⊢ (w a * ∑ i, rdm₁ F i (fun y => χ y * f a y) fun y => χ y * f a y) ≤ … -/ nlinarith [hw a ha]
def ga (b : ℝ) (c y : Space) := Real.exp (-(b/2) * ‖y-c‖^2)
lemma ga2 (c y) : ga b c y^2 = Real.exp (-b * ‖y-c‖^2) := by rw [ga, sq, ← Real.exp_add]; congr 1; /-> ⊢ -(b / 2) * ‖y - c‖ ^ 2 + -(b / 2) * ‖y - c‖ ^ 2 = -b * ‖y - c‖ ^ 2 -/ ring
lemma gag (c y) : gradSq (ga b c) y = b^2 * ‖y-c‖^2 * ga b c y^2 := by
  have d : DifferentiableAt ℝ (fun y : Space => ‖y-c‖^2) y := (differentiableAt_id.sub_const c).norm_sq ℝ
  have e (k) : pd (unit k) (ga b c) y = -b * (y k - c k) * ga b c y := by
    unfold ga; rw [pd_comp (((hasDerivAt_id' _).const_mul (-(b/2))).exp) d, pd_norm_sq]; /-> ⊢ Real.exp (-(b / 2) * ‖y - c‖ ^ 2) * (-(b / 2) * 1) * (2 * (y.ofLp k - c.ofLp k)) = -b * (y.ofLp k - c.ofLp k) * Real.exp (-(b / 2) * ‖y - c‖ ^ 2) -/ ring
  simp [gradSq, e, EuclideanSpace.norm_sq_eq, Fin.sum_univ_three]; /-> ⊢ (b * (y.ofLp 0 - c.ofLp 0) * ga b c y) ^ 2 + (b * (y.ofLp 1 - c.ofLp 1) * ga b c y) ^ 2 + (b * (y.ofLp 2 - c.ofLp 2) * ga b c y) ^ 2 = b ^ 2 * ((y.ofLp 0 - c.ofLp 0) ^ 2 + (y.ofLp 1 - c.ofLp 1) ^ 2 + (y.ofLp 2 - c.ofLp 2) ^ 2) * ga b c y ^ 2 -/ ring
lemma gac (hb : 0 < b) (c) : Cut (ga b c) := by
  refine ⟨(contDiff_const.mul ((contDiff_id.sub contDiff_const).norm_sq ℝ)).exp, Tempered.gaussian (by fun_prop) (by positivity), fun y => ?_, b, hb.le, fun y => ?_⟩
  --> y : Space  ⊢ ga b c y ^ 2 ≤ 1
  · rw [ga2]; simp; /-> ⊢ 0 ≤ b * ‖y - c‖ ^ 2 -/ positivity
  --> y : Space  ⊢ gradSq (ga b c) y ≤ b
  · rw [gag, ga2, neg_mul, Real.exp_neg, mul_inv_le_iff₀ (Real.exp_pos _)]
    --> ⊢ b ^ 2 * ‖y - c‖ ^ 2 ≤ b * Real.exp (b * ‖y - c‖ ^ 2)
    nlinarith [Real.add_one_le_exp (b * ‖y-c‖^2)]
lemma gint (hb : 0 < b) (n : ℕ) : Integrable fun x : ℝ => x^n * Real.exp (-b * x^2) := by
  simpa using integrable_rpow_mul_exp_neg_mul_sq hb (s := n) (by linarith [n.cast_nonneg (α := ℝ)])
lemma gmom_eq (hb : 0 < b) (n : ℕ) : ∫ x : ℝ, x^n * Real.exp (-b * x^2) = gmom b n := by
  have k (n : ℕ) : ∫ x : ℝ, x^(n+1) * Real.exp (-b * x^2) = n / (2*b) * ∫ x : ℝ, x^(n-1) * Real.exp (-b * x^2) := by
    have i1 := (gint hb (n-1)).const_mul n; have i2 := (gint hb (n+1)).const_mul (2*b)
    --> i1 : Integrable (fun x => ↑n * (x ^ (n - 1) * Real.exp (-b * x ^ 2))) volume
    --> i2 : Integrable (fun x => 2 * b * (x ^ (n + 1) * Real.exp (-b * x ^ 2))) volume
    have := integral_eq_zero_of_hasDerivAt_of_integrable (fun x => ((hasDerivAt_pow n x).mul ((hasDerivAt_pow 2 x).const_mul (-b)).exp).congr_deriv (by simp; ring)) (i1.sub i2) (gint hb n)
    --> this : ∫ (x : ℝ), ((fun x => ↑n * (x ^ (n - 1) * Real.exp (-b * x ^ 2))) - fun x => 2 * b * (x ^ (n + 1) * Real.exp (-b * x ^ 2))) x = 0
    rw [integral_sub' i1 i2, integral_const_mul, integral_const_mul] at this
    --> this : (↑n * ∫ (a : ℝ), a ^ (n - 1) * Real.exp (-b * a ^ 2)) - 2 * b * ∫ (a : ℝ), a ^ (n + 1) * Real.exp (-b * a ^ 2) = 0
    rw [div_mul_eq_mul_div, eq_div_iff (by positivity)]; /-> ⊢ (∫ (x : ℝ), x ^ (n + 1) * Real.exp (-b * x ^ 2)) * (2 * b) = ↑n * … -/ linarith
  induction n using Nat.twoStepInduction with
  --> ⊢ ∫ (x : ℝ), x ^ 0 * Real.exp (-b * x ^ 2) = gmom b 0
  | zero => rw [gmom]; /-> ⊢ … = if 0 = 0 then √(Real.pi / b) else if 0 = 1 then 0 else (↑0 - 1) / (2 * b) * gmom b (0 - 2) -/ simpa using integral_gaussian b
  --> ⊢ ∫ (x : ℝ), x ^ 1 * Real.exp (-b * x ^ 2) = gmom b 1
  | one => rw [gmom, k 0]; /-> ⊢ ↑0 / (2 * b) * ∫ (x : ℝ), x ^ (0 - 1) * Real.exp (-b * x ^ 2) = if 1 = 0 then √(Real.pi / b) else if 1 = 1 then 0 else (↑1 - 1) / (2 * b) * gmom b (1 - 2) -/ simp
  --> a : ∫ (x : ℝ), x ^ n * Real.exp (-b * x ^ 2) = gmom b n
  --> a✝ : ∫ (x : ℝ), x ^ (n + 1) * Real.exp (-b * x ^ 2) = gmom b (n + 1)
  --> ⊢ ∫ (x : ℝ), x ^ (n + 2) * Real.exp (-b * x ^ 2) = gmom b (n + 2)
  | more n a _ => rw [gmom, k, Nat.add_sub_cancel, a]; simp; left; /-> ⊢ (↑n + 1) / (2 * b) = (↑n + 2 - 1) / (2 * b) -/ ring
lemma osc1_eq (hb : 0 < b) (hw : 0 < w) (c n) : ∫ x, Real.exp (-b*(x-c)^2) * oscillatorMode w c n x^2 = osc1 b w n := by
  rw [← integral_add_right_eq_self _ c]
  --> ⊢ ∫ (x : ℝ), Real.exp (-b * (x + c - c) ^ 2) * oscillatorMode w c n (x + c) ^ 2 ∂volume = osc1 b w n
  have p := add_pos hb hw
  --> p : 0 < b + w
  simp only [osc1, ← gmom_eq p, ← integral_const_mul, ← sum_product']
  --> ⊢ … = ∑ x ∈ range (n + 1) ×ˢ range (n + 1), ∫ (a : ℝ), qm_oscillator w n x.1 * qm_oscillator w n x.2 * (a ^ (x.1 + x.2) * Real.exp (-(b + w) * a ^ 2))
  rw [← integral_finsetSum _ fun _ _ => (gint p _).const_mul _]
  --> ⊢ … = ∫ (a : ℝ), ∑ i ∈ range (n + 1) ×ˢ range (n + 1), qm_oscillator w n i.1 * qm_oscillator w n i.2 * (a ^ (i.1 + i.2) * Real.exp (-(b + w) * a ^ 2))
  congr 1; funext x
  --> x : ℝ
  --> ⊢ … = ∑ i ∈ range (n + 1) ×ˢ range (n + 1), … * (x ^ (i.1 + i.2) * Real.exp (-(b + w) * x ^ 2))
  rw [oscillatorMode_eq, sq (Finset.sum _ _), sum_mul_sum, ← sum_product', mul_sum, add_sub_cancel_right]
  --> ⊢ ∑ i ∈ range (n + 1) ×ˢ range (n + 1), Real.exp (-b * x ^ 2) * (qm_oscillator w n i.1 * (x ^ i.1 * Real.exp (-(w / 2) * x ^ 2)) * (qm_oscillator w n i.2 * (x ^ i.2 * Real.exp (-(w / 2) * x ^ 2)))) = …
  refine sum_congr rfl fun i _ => ?_
  --> i : ℕ × ℕ;  x✝ : i ∈ range (n + 1) ×ˢ range (n + 1)
  --> ⊢ Real.exp (-b * x ^ 2) * (qm_oscillator w n i.1 * (x ^ i.1 * Real.exp (-(w / 2) * x ^ 2)) * (qm_oscillator w n i.2 * (x ^ i.2 * Real.exp (-(w / 2) * x ^ 2)))) = qm_oscillator w n i.1 * qm_oscillator w n i.2 * (x ^ (i.1 + i.2) * Real.exp (-(b + w) * x ^ 2))
  rw [show -(b+w)*x^2 = -b*x^2 + -(w/2)*x^2 + -(w/2)*x^2 by ring, Real.exp_add, Real.exp_add]; /-> ⊢ … = … * (x ^ (i.1 + i.2) * (Real.exp (-b * x ^ 2) * Real.exp (-(w / 2) * x ^ 2) * Real.exp (-(w / 2) * x ^ 2))) -/ ring
lemma osc3 (hb : 0 < b) (hw : 0 < w) (c m) : ∫ y, (ga b c y * oscillatorState (fun _ => w) c m y)^2 = ∏ k, osc1 b w (m k) := by
  rw [← prod_congr rfl fun k _ => osc1_eq hb hw (c k) (m k), ← integral_fintype_prod_volume_eq_prod,
    ← (PiLp.volume_preserving_toLp (Fin 3)).integral_comp (MeasurableEquiv.toLp 2 _).measurableEmbedding]
  --> ⊢ ∫ (x : Fin 3 → ℝ), (ga b c (WithLp.toLp 2 x) * oscillatorState (fun x => w) c m (WithLp.toLp 2 x)) ^ 2 ∂volume = ∫ (x : Fin 3 → ℝ), ∏ i, Real.exp (-b * (x i - c.ofLp i) ^ 2) * oscillatorMode w (c.ofLp i) (m i) (x i) ^ 2
  congr 1; funext x
  --> x : Fin 3 → ℝ
  --> ⊢ (ga b c (WithLp.toLp 2 x) * oscillatorState (fun x => w) c m (WithLp.toLp 2 x)) ^ 2 = ∏ i, Real.exp (-b * (x i - c.ofLp i) ^ 2) * oscillatorMode w (c.ofLp i) (m i) (x i) ^ 2
  simp only [mul_pow, ga2, oscillatorState, EuclideanSpace.norm_sq_eq, mul_sum, Real.exp_sum, prod_mul_distrib, prod_pow]
  --> ⊢ (∏ x_1, Real.exp (-b * ‖(WithLp.toLp 2 x - c).ofLp x_1‖ ^ 2)) * (∏ x_1, oscillatorMode w (c.ofLp x_1) (m x_1) (x x_1)) ^ 2 = (∏ x_1, Real.exp (-b * (x x_1 - c.ofLp x_1) ^ 2)) * (∏ x_1, oscillatorMode w (c.ofLp x_1) (m x_1) (x x_1)) ^ 2
  simp
lemma Le.mono {V V' c c'} (h : Le ψ V c) (e : ∀ x, V x = V' x) (l : c ≤ c') : Le ψ V' c' := by
  obtain rfl := funext e
  --> e : ∀ (x : Config N), V x = V x  ⊢ Le ψ V c'
  obtain ⟨w, e, t, b⟩ := h
  --> w : Weight V;  e : ℕ → ℝ;  t : Tendsto e atTop (𝓝 c)
  --> b : ∀ (n : ℕ), ∫ (x : Config N), V x * ψ n x ^ 2 ≤ e n
  exact ⟨w, fun n => e n + (c'-c), by simpa using t.add_const (c'-c), fun n => by linarith [b n]⟩
lemma MinS.gauss (m : MinS up nu ψ) (hZ : ∀ y, 0 ≤ Vn nu y) (hb : 0 < b) (hw : 0 < w) (c : Space) (k n : ℕ) :
    Le ψ (fun x => ∑ i, Real.exp (-b*‖x i-c‖^2) * (J nu i x + (pY k w * (1/‖x i-c‖) + pA k w n - pB k b w * ‖x i-c‖^2))) (pcost k b w n) := by
  unfold pY pA pB pcost
  have C := gac hb c
  --> C : Cut (ga b c)  ⊢ (long)
  split_ifs
  --> h✝¹ : k < 58;  h✝ : n = 0
  --> ⊢ Le ψ (fun x => ∑ x_1, Real.exp (-b * ‖x x_1 - c‖ ^ 2) * (J nu x_1 x + (w * (1 / ‖x x_1 - c‖) + -w ^ 2 / 2 - (b ^ 2 / 2 + 0) * ‖x x_1 - c‖ ^ 2))) 0
  · refine (m.piece hZ C (∅ : Finset Unit) 0 (fun _ _ => 0) (fun y => -w * (1/‖y-c‖)) (-w^2/2) (by fun_prop) (fun _ => by fun_prop) (by simp) fun u t => ?_).mono
      (fun x => sum_congr rfl fun i _ => by rw [gag, ga2]; ring) (by simp)
    --> u : Space → ℝ;  t : Test u
    --> ⊢ (-w ^ 2 / 2 * ∫ (y : Space), u y ^ 2) - ∑ a ∈ ∅, 0 a * (∫ (y : Space), 0 * u y) ^ 2 ≤ form₁ (fun y => -w * (1 / ‖y - c‖)) u u
    rw [form₁_self (by fun_prop) t.trial]; simp only [mul_assoc, integral_const_mul, sum_empty]
    --> ⊢ … - 0 ≤ (∫ (x : Space), gradSq u x) / 2 + -w * ∫ (a : Space), 1 / ‖a - c‖ * u a ^ 2
    linarith [coulomb_le t c w]
  --> h✝¹ : k < 58;  h✝ : ¬n = 0
  --> ⊢ Le ψ (fun x => ∑ x_1, Real.exp (-b * ‖x x_1 - c‖ ^ 2) * (J nu x_1 x + (w * (1 / ‖x x_1 - c‖) + -w ^ 2 / 8 - (b ^ 2 / 2 + 0) * ‖x x_1 - c‖ ^ 2))) (3 / 4 * w ^ 2)
  · have mem : (0,0,0) ∈ hydrogenShells 1 := by decide
    have ra : Rapid fun y => hydrogenState w (0,0,0) (y-c) := by simp only [hydrogenState_zero hw]; /-> ⊢ Rapid fun y => √(w ^ 3 / Real.pi) * Real.exp (-w * ‖y - c‖) -/ fun_prop (disch := positivity)
    refine (m.piece hZ C {()} (fun _ => 3/8*w^2) (fun _ y => hydrogenState w (0,0,0) (y-c)) (fun y => -w/‖y-c‖) (-w^2/8) (by fun_prop) (fun _ => ra) (fun _ _ => by positivity) fun u t => ?_).mono
      (fun x => sum_congr rfl fun i _ => by rw [gag, ga2]; ring) ?_
    --> u : Space → ℝ;  t : Test u
    --> ⊢ (-w ^ 2 / 8 * ∫ (y : Space), u y ^ 2) - ∑ a ∈ {()}, 3 / 8 * w ^ 2 * (∫ (y : Space), hydrogenState w (0, 0, 0) (y - c) * u y) ^ 2 ≤ form₁ (fun y => -w / ‖y - c‖) u u
    · refine le_trans (le_of_eq ?_) (hydrogen_gap hw c t)
      --> ⊢ … = (-w ^ 2 / 8 * ∫ (x : Space), u x ^ 2) - 3 * w ^ 5 / (8 * Real.pi) * (∫ (x : Space), Real.exp (-w * ‖x - c‖) * u x) ^ 2
      simp only [sum_singleton, hydrogenState_zero hw, mul_assoc, integral_const_mul, mul_pow]
      --> ⊢ … - 3 / 8 * (w ^ 2 * (√(w ^ 3 / Real.pi) ^ 2 * (∫ (a : Space), Real.exp (-w * ‖a - c‖) * u a) ^ 2)) = (-w ^ 2 / 8 * ∫ (y : Space), u y ^ 2) - …
      rw [Real.sq_sqrt (by positivity)]; /-> ⊢ … - 3 / 8 * (w ^ 2 * (w ^ 3 / Real.pi * …)) = … -/ ring
    --> ⊢ 2 * ∑ a ∈ {()}, 3 / 8 * w ^ 2 * ∫ (y : Space), (ga b c y * hydrogenState w (0, 0, 0) (y - c)) ^ 2 ≤ 3 / 4 * w ^ 2
    · have o := hydrogenState_orthonormal hw mem mem
      --> o : ∫ (x : Space), hydrogenState w (0, 0, 0) x * hydrogenState w (0, 0, 0) x = if (0, 0, 0) = (0, 0, 0) then 1 else 0
      rw [← integral_sub_right_eq_self _ c, if_pos rfl] at o
      --> o : ∫ (x : Space), hydrogenState w (0, 0, 0) (x - c) * hydrogenState w (0, 0, 0) (x - c) ∂volume = 1
      have : ∫ y, (ga b c y * hydrogenState w (0,0,0) (y-c))^2 ≤ 1 := by
        rw [← o]
        --> ⊢ … ≤ ∫ (x : Space), hydrogenState w (0, 0, 0) (x - c) * hydrogenState w (0, 0, 0) (x - c) ∂volume
        refine integral_mono_of_nonneg (.of_forall fun _ => sq_nonneg _) (ra.mul_slow ra.slow).integrable (.of_forall fun y => ?_)
        --> y : Space  ⊢ (fun y => …) y ≤ (fun x => …) y
        dsimp only; /-> ⊢ … ≤ hydrogenState w (0, 0, 0) (y - c) * hydrogenState w (0, 0, 0) (y - c) -/ nlinarith [C.le y, sq_nonneg (hydrogenState w (0,0,0) (y-c))]
      rw [sum_singleton]; /-> ⊢ 2 * (3 / 8 * w ^ 2 * ∫ (y : Space), (ga b c y * hydrogenState w (0, 0, 0) (y - c)) ^ 2) ≤ 3 / 4 * w ^ 2 -/ nlinarith [sq_nonneg w]
  --> h✝ : ¬k < 58
  --> ⊢ Le ψ (fun x => ∑ x_1, Real.exp (-b * ‖x x_1 - c‖ ^ 2) * (J nu x_1 x + (0 * (1 / ‖x x_1 - c‖) + w * (↑n + 3 / 2) - (b ^ 2 / 2 + w ^ 2 / 2) * ‖x x_1 - c‖ ^ 2))) (2 * ∑ i ∈ range n, ∑ j ∈ range (n - i), ∑ l ∈ range (n - i - j), w * (↑n - ↑i - ↑j - ↑l) * (osc1 b w i * osc1 b w j * osc1 b w l))
  · refine (m.piece hZ C (shellsBelow n) _ _ _ _ (by fun_prop) (fun a => (trial_oscillatorState (fun _ => hw) c a).rapid) (fun a h => ?_) fun u t => oscillator_shells hw c n t.trial).mono
      (fun x => sum_congr rfl fun i _ => by rw [gag, ga2]; ring) ?_
    --> a : Fin 3 → ℕ;  h : a ∈ shellsBelow n  ⊢ 0 ≤ w * (↑n - ↑(a 0) - ↑(a 1) - ↑(a 2))
    · have := (mem_filter.1 h).2
      --> this : ∑ k, a k < n
      rw [Fin.sum_univ_three] at this; rify at this
      --> this : ↑(a 0) + ↑(a 1) + ↑(a 2) < ↑n
      exact mul_nonneg hw.le (by linarith)
    --> ⊢ 2 * ∑ a ∈ shellsBelow n, w * (↑n - ↑(a 0) - ↑(a 1) - ↑(a 2)) * ∫ (y : Space), (ga b c y * oscillatorState (fun x => w) c a y) ^ 2 ≤ 2 * …
    · simp [osc3 hb hw, sum_shellsBelow, Fin.prod_univ_three]
end W
end
end

-- Module Num
def Num.Facts : Prop :=
  ((58 : ℕ) ≤ Numerics.«KK») ∧
  (∀ «s» : ℕ, «s» < (2 : ℕ) → (∀ «k» : ℕ, «k» < Numerics.«KK» → (((0 : ℝ) < (Numerics.«da» «s» «k»)) ∧ (((0 : ℝ) < (Numerics.«db» «s» «k»)) ∧ (((0 : ℝ) < (Numerics.«dw» «s» «k»)) ∧ (((0 : ℝ) ≤ (Numerics.«ZZ» «s» «k»)) ∧ (((0 : ℝ) ≤ … (the rest restates the numerics in Lean)
section

end

-- Module Box
section
noncomputable section
namespace W
open QM Finset Numerics
def Ln (m A : ℕ → ℝ) := A 0*m 0 + A 1*m 1 + A 2*m 2 + A 3*m 3
def Md (m : ℕ → ℝ) (x : ℝ) (A : ℕ → ℝ) := |x - A 4 - Ln m A| ≤ A 5
def Rd (C : ℕ → ℝ) (v s e : ℝ) (j : ℕ) := if j < 4 then s*C j else if j = 4 then v else e
section
variable {m A B : ℕ → ℝ} {x y h : ℝ}
lemma Md.rad {C v s e} (H : |x-v-s*Ln m C| ≤ e) : Md m x (Rd C v s e) := by
  simpa [Md, Rd, Ln, mul_add, mul_assoc] using H
lemma Md.add (a : Md m x A) (b : Md m y B) : Md m (x+y) fun j => A j+B j := by
  simp only [Md, Ln, abs_le] at *; constructor <;> linarith [a.1,a.2,b.1,b.2]
lemma Md.sub (a : Md m x A) (b : Md m y B) : Md m (x-y) fun j => if j = 5 then A j+B j else A j-B j := by
  simp only [Md, Ln, abs_le, Nat.reduceEqDiff, if_true, if_false] at *; constructor <;> linarith [a.1,a.2,b.1,b.2]
lemma Md.sum (n : ℕ) {x : ℕ → ℝ} {A : ℕ → ℕ → ℝ} (a : ∀ k < n, Md m (x k) (A k)) : Md m (∑ k ∈ range n, x k) fun j => ∑ k ∈ range n, A k j := by
  induction n with
  --> a : ∀ k < 0, Md m (x k) (A k)  ⊢ Md m (∑ k ∈ range 0, x k) fun j => ∑ k ∈ range 0, A k j
  | zero => simp [Md, Ln]
  --> ih : (∀ k < n, Md m (x k) (A k)) → Md m (∑ k ∈ range n, x k) fun j => ∑ k ∈ range n, A k j
  --> a : ∀ k < n + 1, Md m (x k) (A k)
  --> ⊢ Md m (∑ k ∈ range (n + 1), x k) fun j => ∑ k ∈ range (n + 1), A k j
  | succ n ih => simp only [sum_range_succ]; /-> ⊢ Md m (∑ k ∈ range n, x k + x n) fun j => ∑ k ∈ range n, A k j + A n j -/ exact (ih fun k h => a k (by omega)).add (a n (by omega))
lemma mul_err {v l g e w p k f : ℝ} (a : |x-v-l| ≤ e) (b : |y-w-p| ≤ f) (c : |l| ≤ g) (d : |p| ≤ k) :
    |x*y-v*w-(v*p+w*l)| ≤ merr v g e w k f := by
  have := (abs_nonneg _).trans a; have := (abs_nonneg _).trans b; have := (abs_nonneg _).trans c
  --> this✝¹ : 0 ≤ e;  this✝ : 0 ≤ f;  this : 0 ≤ g
  rw [show x*y-v*w-(v*p+w*l) = l*p+(x-v-l)*(w+p+(y-w-p))+(y-w-p)*(v+l) by ring]
  --> ⊢ |l * p + (x - v - l) * (w + p + (y - w - p)) + (y - w - p) * (v + l)| ≤ merr v g e w k f
  refine (abs_add_three _ _ _).trans ?_
  --> ⊢ |l * p| + |(x - v - l) * (w + p + (y - w - p))| + |(y - w - p) * (v + l)| ≤ merr v g e w k f
  simp only [abs_mul, merr]; gcongr
  --> ⊢ |w + p + (y - w - p)| ≤ |w| + k + f
  · exact (abs_add_three _ _ _).trans (by linarith)
  --> ⊢ |v + l| ≤ |v| + g
  · exact (abs_add_le _ _).trans (by linarith)
lemma Md.mul (H : ∀ A, |Ln m A| ≤ lin h (A 0) (A 1) (A 2) (A 3)) (a : Md m x A) (b : Md m y B) :
    Md m (x*y) fun j => if j < 4 then A 4*B j+B 4*A j else if j = 4 then A 4*B 4 else merr (A 4) (lin h (A 0) (A 1) (A 2) (A 3)) (A 5) (B 4) (lin h (B 0) (B 1) (B 2) (B 3)) (B 5) := by
  refine le_trans (le_of_eq ?_) (mul_err a b (H A) (H B))
  --> ⊢ |x * y - (fun j => …) 4 - Ln m fun j => if j < 4 then A 4 * B j + B 4 * A j else if j = 4 then A 4 * B 4 else merr (A 4) (lin h (A 0) (A 1) (A 2) (A 3)) (A 5) (B 4) (lin h (B 0) (B 1) (B 2) (B 3)) (B 5)| = |x * y - A 4 * B 4 - (A 4 * Ln m B + B 4 * Ln m A)|
  congr 1; simp [Ln]; /-> ⊢ (A 4 * B 0 + B 4 * A 0) * m 0 + (A 4 * B 1 + B 4 * A 1) * m 1 + (A 4 * B 2 + B 4 * A 2) * m 2 + (A 4 * B 3 + B 4 * A 3) * m 3 = A 4 * (B 0 * m 0 + B 1 * m 1 + B 2 * m 2 + B 3 * m 3) + B 4 * (A 0 * m 0 + A 1 * m 1 + A 2 * m 2 + A 3 * m 3) -/ ring
lemma sca (c : ℝ) (H : |x| ≤ h) : |c*x| ≤ |c| * h := by rw [abs_mul]; gcongr
lemma aeq (H : |x| ≤ h) (e : y = x) : |y| ≤ h := e ▸ H
lemma inv_err {r lo d : ℝ} (r0 : 0 < r) (l0 : 0 < lo) (l : lo ≤ x) (H : |x-r| ≤ d) :
    |1/x-1/r-(-1/(2*r^3))*(x^2-r^2)| ≤ ierr r d lo := by
  have x0 := l0.trans_le l
  --> x0 : 0 < x
  rw [show 1/x-1/r-(-1/(2*r^3))*(x^2-r^2) = |x-r|^2*(1+2*r/x)/(2*r^3) by rw [sq_abs]; field_simp; ring, abs_of_nonneg (by positivity), ierr]
  --> ⊢ |x - r| ^ 2 * (1 + 2 * r / x) / (2 * r ^ 3) ≤ d ^ 2 * (1 + 2 * r / lo) / (2 * r ^ 3)
  gcongr
lemma sqrt_err {lo : ℝ} (l0 : 0 ≤ lo) (l : lo ≤ x) (y0 : 0 < y) (H : |x-y| ≤ h) : |√x-√y| ≤ h/(√lo+√y) := by
  rw [le_div_iff₀ (by positivity)]
  --> ⊢ |√x - √y| * (√lo + √y) ≤ h
  rw [show x-y = (√x-√y)*(√x+√y) by linarith [Real.sq_sqrt y0.le, Real.sq_sqrt (l0.trans l)], abs_mul, abs_of_nonneg (a := √x+√y) (by positivity)] at H
  --> H : |√x - √y| * (√x + √y) ≤ h
  refine le_trans ?_ H; /-> ⊢ |√x - √y| * (√lo + √y) ≤ |√x - √y| * (√x + √y) -/ gcongr
lemma exp_err (H : |x| ≤ h) : |Real.exp x-1-x| ≤ Real.exp h-1-h := …  -- left out, as it's proved elsewhere
lemma boys_tan (x0 : 0 < x) (y0 : 0 < y) (z w : ℝ) :
    ((1-(x-y)/(2*y))*boys 0 w-(z-w)*boys 1 w)/√y ≤ boys 0 z/√x := by
  unfold boys
  rw [← intervalIntegral.integral_const_mul, ← intervalIntegral.integral_const_mul, ← intervalIntegral.integral_sub (Continuous.intervalIntegrable (by fun_prop) _ _) (Continuous.intervalIntegrable (by fun_prop) _ _), ← intervalIntegral.integral_div, ← intervalIntegral.integral_div]
  refine intervalIntegral.integral_mono_on zero_le_one (Continuous.intervalIntegrable (by fun_prop) _ _) (Continuous.intervalIntegrable (by fun_prop) _ _) fun t _ => ?_
  --> t : ℝ;  x✝ : t ∈ Set.Icc 0 1
  --> ⊢ ((1 - (x - y) / (2 * y)) * (t ^ (2 * 0) * Real.exp (-w * t ^ 2)) - (z - w) * (t ^ (2 * 1) * Real.exp (-w * t ^ 2))) / √y ≤ t ^ (2 * 0) * Real.exp (-z * t ^ 2) / √x
  have a : √x ≤ √y * Real.exp ((x-y)/(2*y)) := by
    rw [Real.sqrt_le_left (by positivity), mul_pow, Real.sq_sqrt y0.le, sq, ← Real.exp_add]
    --> ⊢ x ≤ y * Real.exp ((x - y) / (2 * y) + (x - y) / (2 * y))
    refine le_trans (le_of_eq ?_) (mul_le_mul_of_nonneg_left (Real.add_one_le_exp _) y0.le)
    --> ⊢ x = y * ((x - y) / (2 * y) + (x - y) / (2 * y) + 1)
    field_simp; /-> ⊢ x * 2 = (x - y) * (1 + 1) + y * 2 -/ ring
  generalize (x-y)/(2*y) = d at *
  --> d : ℝ;  a : √x ≤ √y * Real.exp d  ⊢ ((1 - d) * … - …) / √y ≤ …
  calc _ = ((-d-(z-w)*t^2)+1)*Real.exp (-w*t^2)/√y := by ring
    _ ≤ Real.exp (-d-(z-w)*t^2)*Real.exp (-w*t^2)/√y := by gcongr; /-> ⊢ -d - (z - w) * t ^ 2 + 1 ≤ Real.exp (-d - (z - w) * t ^ 2) -/ exact Real.add_one_le_exp _
    _ = Real.exp (-z*t^2)/(√y*Real.exp d) := by rw [mul_comm √y, ← div_div, ← Real.exp_sub, ← Real.exp_add]; congr 2; /-> ⊢ -d - (z - w) * t ^ 2 + -w * t ^ 2 = -z * t ^ 2 - d -/ ring
    _ ≤ _ := by simp only [mul_zero, pow_zero, one_mul]; /-> ⊢ Real.exp (-z * t ^ 2) / (√y * Real.exp d) ≤ Real.exp (-z * t ^ 2) / √x -/ gcongr
lemma soft_tan {lo q R t D sd : ℝ} (l0 : 0 < lo) (l : lo ≤ x) (y0 : 0 < y) (q0 : 0 < q) (a : |R^2-t| ≤ D) (b : |x-y| ≤ sd) :
    q*cc/√y*((1-(x-y)/(2*y))*boys 0 (t/y) - ((R^2-t-t/y*(x-y))/y+(D+|t/y| * sd)*sd/(y*lo))*boys 1 (t/y)) ≤ q*softCoulomb (1/√x) R := by
  have x0 := l0.trans_le l
  --> x0 : 0 < x
  have := (abs_nonneg _).trans a; have := (abs_nonneg _).trans b
  --> this✝ : 0 ≤ D;  this : 0 ≤ sd
  have c0 : 0 < cc := by unfold cc; /-> ⊢ 0 < 2 / √Real.pi -/ positivity
  have b1 : 0 ≤ boys 1 (t/y) := intervalIntegral.integral_nonneg zero_le_one fun u h => by have := h.1; /-> u : ℝ;  h : u ∈ Set.Icc 0 1;  this : 0 ≤ u  ⊢ 0 ≤ u ^ (2 * 1) * Real.exp (-(t / y) * u ^ 2) -/ positivity
  have k : R^2/x-t/y ≤ (R^2-t-t/y*(x-y))/y+(D+|t/y| * sd)*sd/(y*lo) := by
    rw [show R^2/x-t/y = (R^2-t-t/y*(x-y))/y+ -((R^2-t-t/y*(x-y))*(x-y))/(y*x) by field_simp; /-> ⊢ y * (R ^ 2 * y - x * t) = (y * (R ^ 2 - t) - t * (x - y)) * (x + -(x - y)) -/ ring]
    --> ⊢ (R ^ 2 - t - t / y * (x - y)) / y + -((R ^ 2 - t - t / y * (x - y)) * (x - y)) / (y * x) ≤ …
    gcongr _ + ?_/(_*?_)
    --> ⊢ -((R ^ 2 - t - t / y * (x - y)) * (x - y)) ≤ (D + |t / y| * sd) * sd
    refine (neg_le_abs _).trans ?_
    --> ⊢ |(R ^ 2 - t - t / y * (x - y)) * (x - y)| ≤ (D + |t / y| * sd) * sd
    rw [abs_mul]; gcongr
    --> ⊢ |R ^ 2 - t - t / y * (x - y)| ≤ D + |t / y| * sd
    exact (abs_sub _ _).trans (add_le_add a (sca _ b))
  calc _ ≤ q*cc/√y*((1-(x-y)/(2*y))*boys 0 (t/y) - (R^2/x-t/y)*boys 1 (t/y)) := by gcongr _ * (_ - ?_ * _)
    _ ≤ q*cc*(boys 0 (R^2/x)/√x) := le_trans (le_of_eq (by ring)) (mul_le_mul_of_nonneg_left (boys_tan x0 y0 _ (t/y)) (by positivity))
    _ = _ := by rw [softCoulomb_eq_boys, div_pow, Real.sq_sqrt x0.le, cc, one_pow, one_div_mul_eq_div]; /-> ⊢ q * (2 / √Real.pi) * (boys 0 (R ^ 2 / x) / √x) = q * (2 * (1 / √x) / √Real.pi * boys 0 (R ^ 2 / x)) -/ ring
end
lemma fb0_eq (z : ℝ) : fb0 z = boys 0 z := by
  simp only [fb0]; split_ifs with g
  swap; /-> g : ¬0 < z  ⊢ boys 0 z = boys 0 z -/ rfl
  --> g : 0 < z  ⊢ erf √z / √z / cc = boys 0 z
  have h := softCoulomb_eq_boys 1 √z
  --> h : softCoulomb 1 √z = 2 * 1 / √Real.pi * boys 0 (1 ^ 2 * √z ^ 2)
  rw [softCoulomb_eq_erf, Real.sq_sqrt g.le] at h
  --> h : erf (1 * √z) / √z = 2 * 1 / √Real.pi * boys 0 (1 ^ 2 * z)
  · simp only [one_mul, one_pow] at h
    --> h : erf √z / √z = 2 * 1 / √Real.pi * boys 0 z
    rw [h, cc]; /-> ⊢ 2 * 1 / √Real.pi * boys 0 z / (2 / √Real.pi) = boys 0 z -/ field_simp
  --> ⊢ √z ≠ 0
  · positivity
lemma fb1_eq (z : ℝ) : fb1 z (boys 0 z) = boys 1 z := by
  unfold fb1; split_ifs with g
  swap; /-> g : ¬0 < z  ⊢ boys 1 z = boys 1 z -/ rfl
  --> g : 0 < z  ⊢ (boys 0 z - Real.exp (-z)) / (2 * z) = boys 1 z
  have h := intervalIntegral.integral_eq_sub_of_hasDerivAt (a := 0) (b := 1) (f := fun t : ℝ => t*Real.exp (-z*t^2))
    (f' := fun t => t^(2*0)*Real.exp (-z*t^2)-2*z*(t^(2*1)*Real.exp (-z*t^2)))
    (fun t _ => ((hasDerivAt_id' t).mul ((hasDerivAt_pow 2 t).const_mul (-z)).exp).congr_deriv (by simp; ring)) (Continuous.intervalIntegrable (by fun_prop) _ _)
  rw [intervalIntegral.integral_sub (Continuous.intervalIntegrable (by fun_prop) _ _) (Continuous.intervalIntegrable (by fun_prop) _ _), intervalIntegral.integral_const_mul, one_pow, mul_one (-z)] at h
  rw [div_eq_iff (by positivity)]; unfold boys; linarith
def Pt (s k : ℕ) : Space := !₂[PP s k 0, PP s k 1, PP s k 2]
def EE (s k : ℕ) (p : Space) := da s k * Real.exp (-db s k*‖p-Pt s k‖^2)
def phi (s : ℕ) (p : Space) := ∑ k ∈ range KK, EE s k p
def wid (s : ℕ) (p : Space) := dS s 0+dS s 1*‖p-Pt s (KK+MM)‖^2
def UU (s : ℕ) (p : Space) := ∑ k ∈ range MM, dq s k*softCoulomb (1/√(wid s p+dv s k)) ‖p-Pt s (KK+k)‖
def FF (s : ℕ) (p : Space) (u : ℕ → ℝ) := ∑ k ∈ range KK, EE s k p*(YY s k*u k+AA s k-BB s k*‖p-Pt s k‖^2) -
  (phi s p*(∑ k ∈ range 57, ZZ s k*u k+c2*(1/√(wid s p))) + ∑ k ∈ range 58, WW k*u k)
def Good (s : ℕ) (p : Space) := (∀ k, 0 < ‖p-Pt s k‖) → 0 ≤ FF s p (fun k => 1/‖p-Pt s k‖)+2*(√(phi s p)*UU s p)+dS s 2
structure OK (s : ℕ) : Prop where
  K : 58 ≤ KK
  p : ∀ k < KK, 0 < da s k ∧ 0 < db s k ∧ 0 < dw s k ∧ 0 ≤ ZZ s k ∧ 0 ≤ YY s k ∧ ∀ j < 3, |PP s k j| < 1000
  q : ∀ k < MM, 0 < dq s k ∧ 0 < dv s k
  s0 : 0 < dS s 0
  s1 : 0 < dS s 1
variable {s : ℕ}
lemma OK.ph (o : OK s) (p) : 0 ≤ phi s p := sum_nonneg fun k h => mul_nonneg (o.p k (mem_range.1 h)).1.le (Real.exp_pos _).le
lemma OK.fu (o : OK s) (p) : 0 ≤ √(phi s p)*UU s p := mul_nonneg (Real.sqrt_nonneg _) (sum_nonneg fun k h => mul_nonneg (o.q k (mem_range.1 h)).1.le (softCoulomb_nonneg (by positivity) _))
lemma OK.z (o : OK s) (u : ℕ → ℝ) : ∑ k ∈ range 57, ZZ s k*u k = ∑ k ∈ range KK, ZZ s k*u k :=
  sum_subset (range_mono (by linarith [o.K])) fun k _ h => by rw [ZZ, if_neg (mt mem_range.2 h), zero_mul]
lemma ww {n} (h : 58 ≤ n) (u : ℕ → ℝ) : ∑ k ∈ range n, WW k*u k = u 51-u 57 := by
  simp [WW, sub_mul, show 51 < n by omega, show 57 < n by omega]
lemma OK.mono (o : OK s) (p) {u v : ℕ → ℝ} (h : ∀ k < KK, 0 ≤ (EE s k p*YY s k-phi s p*ZZ s k-WW k)*(v k-u k)) : FF s p u ≤ FF s p v := by
  have e (u) := (ww le_rfl u).trans (ww o.K u).symm
  --> e : ∀ (u : ℕ → ℝ), ∑ k ∈ range 58, WW k * u k = ∑ k ∈ range KK, WW k * u k
  unfold FF; rw [e u, e v, o.z, o.z]
  --> ⊢ ∑ k ∈ range KK, EE s k p * (YY s k * u k + AA s k - BB s k * ‖p - Pt s k‖ ^ 2) - (phi s p * (∑ k ∈ range KK, ZZ s k * u k + c2 * (1 / √(wid s p))) + ∑ k ∈ range KK, WW k * u k) ≤ ∑ k ∈ range KK, EE s k p * (YY s k * v k + AA s k - BB s k * ‖p - Pt s k‖ ^ 2) - (phi s p * (∑ k ∈ range KK, ZZ s k * v k + c2 * (1 / √(wid s p))) + ∑ k ∈ range KK, WW k * v k)
  have := sum_le_sum (s := range KK) (f := fun k => EE s k p*(YY s k*u k+AA s k-BB s k*‖p-Pt s k‖^2)-phi s p*(ZZ s k*u k)-WW k*u k)
    (g := fun k => EE s k p*(YY s k*v k+AA s k-BB s k*‖p-Pt s k‖^2)-phi s p*(ZZ s k*v k)-WW k*v k) fun k g => by linarith [h k (mem_range.1 g)]
  --> this : ∑ i ∈ range KK, (EE s i p * (YY s i * u i + AA s i - BB s i * ‖p - Pt s i‖ ^ 2) - phi s p * (ZZ s i * u i) - WW i * u i) ≤ ∑ i ∈ range KK, (EE s i p * (YY s i * v i + AA s i - BB s i * ‖p - Pt s i‖ ^ 2) - phi s p * (ZZ s i * v i) - WW i * v i)
  simp only [sum_sub_distrib, ← mul_sum] at this; /-> this : ∑ x ∈ range KK, EE s x p * (YY s x * u x + AA s x - BB s x * ‖p - Pt s x‖ ^ 2) - phi s p * ∑ i ∈ range KK, ZZ s i * u i - ∑ x ∈ range KK, WW x * u x ≤ ∑ x ∈ range KK, EE s x p * (YY s x * v x + AA s x - BB s x * ‖p - Pt s x‖ ^ 2) - phi s p * ∑ i ∈ range KK, ZZ s i * v i - ∑ x ∈ range KK, WW x * v x -/ linarith
def In (p : Space) (x y z h : ℝ) := |p 0-x| ≤ h ∧ |p 1-y| ≤ h ∧ |p 2-z| ≤ h
lemma nsq (p q : Space) : ‖p-q‖^2 = (p 0-q 0)^2+(p 1-q 1)^2+(p 2-q 2)^2 := by simp [EuclideanSpace.norm_sq_eq, Fin.sum_univ_three]
set_option maxHeartbeats 2000000 in
lemma OK.lf (o : OK s) {p x y z h} (I : In p x y z h) : leaf s x y z h = 0 → Good s p := by
  unfold leaf
  extract_lets -merge rho C t r D th uv us ue ev es ee pv ps gs Ph G V Wm sv sd sl VK S zz bb b0 b1 U pm f0 f PV fU F0 F1 bad
  --> rho : ℝ;  C : ℕ → ℕ → ℝ;  t r D : ℕ → ℝ;  th : ℝ;  uv us ue ev es ee pv ps gs Ph G V Wm : ℕ → ℝ
  --> sv sd sl : ℝ;  VK S zz bb b0 b1 U : ℕ → ℝ;  pm f0 : ℝ;  f PV fU F0 F1 : ℕ → ℝ;  bad : ℕ
  --> ⊢ (if lin h (F0 0) (F0 1) (F0 2) (F0 3) + F0 5 < F0 4 + dS s 2 ∨ lin h (F1 0) (F1 1) (F1 2) (F1 3) + F1 5 < F1 4 + dS s 2 then bad else 1) = 0 → Good s p
  intro H R0
  --> H : (if lin h (F0 0) (F0 1) (F0 2) (F0 3) + F0 5 < F0 4 + dS s 2 ∨ lin h (F1 0) (F1 1) (F1 2) (F1 3) + F1 5 < F1 4 + dS s 2 then bad else 1) = 0
  --> R0 : ∀ (k : ℕ), 0 < ‖p - Pt s k‖
  --> ⊢ 0 ≤ (FF s p fun k => 1 / ‖p - Pt s k‖) + 2 * (√(phi s p) * UU s p) + dS s 2
  obtain ⟨i0, i1, i2⟩ := I
  --> i0 : |p.ofLp 0 - x| ≤ h;  i1 : |p.ofLp 1 - y| ≤ h;  i2 : |p.ofLp 2 - z| ≤ h
  have h0 := (abs_nonneg _).trans i0
  --> h0 : 0 ≤ h
  have s0 := o.s0; have s1 := o.s1
  --> s0 : 0 < dS s 0;  s1 : 0 < dS s 1
  let c : Space := !₂[x,y,z]
  let m (j : ℕ) : ℝ := if j = 0 then p 0-x else if j = 1 then p 1-y else if j = 2 then p 2-z else ‖p-c‖^2
  have dd : ‖p-c‖^2 ≤ 3*h^2 := by
    have k {a : ℝ} (i : |a| ≤ h) : a^2 ≤ h^2 := sq_le_sq' (abs_le.1 i).1 (abs_le.1 i).2
    rw [nsq]; change (p 0-x)^2+(p 1-y)^2+(p 2-z)^2 ≤ _
    --> ⊢ (p.ofLp 0 - x) ^ 2 + (p.ofLp 1 - y) ^ 2 + (p.ofLp 2 - z) ^ 2 ≤ 3 * h ^ 2
    linarith only [k i0, k i1, k i2]
  have ro : 0 ≤ rho := by unfold rho; /-> ⊢ 0 ≤ 1.7321 * h -/ positivity
  have dr : ‖p-c‖ ≤ rho := le_of_sq_le_sq (by unfold rho; nlinarith only [dd, sq_nonneg h]) ro
  have HL (A) : |Ln m A| ≤ lin h (A 0) (A 1) (A 2) (A 3) := by
    refine ((abs_add_le _ _).trans (add_le_add ((abs_add_three _ _ _).trans (add_le_add_three (sca (A 0) i0) (sca (A 1) i1) (sca (A 2) i2))) (sca (A 3) ((abs_sq _).trans_le dd)))).trans ?_
    --> ⊢ |A 0| * h + |A 1| * h + |A 2| * h + |A 3| * (3 * h ^ 2) ≤ lin h (A 0) (A 1) (A 2) (A 3)
    unfold lin; /-> ⊢ |A 0| * h + |A 1| * h + |A 2| * h + |A 3| * (3 * h ^ 2) ≤ (|A 0| + |A 1| + |A 2|) * h + |A 3| * (3 * h ^ 2) -/ linarith only
  have te (k) : t k = ‖c-Pt s k‖^2 := by rw [nsq]; simp [t, C, c, Pt]; /-> ⊢ ((2 * (x - PP s k 0)) ^ 2 + (2 * (y - PP s k 1)) ^ 2 + (2 * (z - PP s k 2)) ^ 2) / 4 = (x - PP s k 0) ^ 2 + (y - PP s k 1) ^ 2 + (z - PP s k 2) ^ 2 -/ ring
  have t0 (k) : 0 ≤ t k := by rw [te]; /-> ⊢ 0 ≤ ‖c - Pt s k‖ ^ 2 -/ positivity
  have re (k) : r k = ‖c-Pt s k‖ := by simp only [r, te, Real.sqrt_sq (norm_nonneg _)]
  have r2 (k) : r k^2 = t k := by rw [re, te]
  have ta (k) : Ln m (C k) = ‖p-Pt s k‖^2-t k := by simp [Ln, m, nsq, t, C, c, Pt]; /-> ⊢ 2 * (x - PP s k 0) * (p.ofLp 0 - x) + 2 * (y - PP s k 1) * (p.ofLp 1 - y) + 2 * (z - PP s k 2) * (p.ofLp 2 - z) + ((p.ofLp 0 - x) ^ 2 + (p.ofLp 1 - y) ^ 2 + (p.ofLp 2 - z) ^ 2) = (p.ofLp 0 - PP s k 0) ^ 2 + (p.ofLp 1 - PP s k 1) ^ 2 + (p.ofLp 2 - PP s k 2) ^ 2 - ((2 * (x - PP s k 0)) ^ 2 + (2 * (y - PP s k 1)) ^ 2 + (2 * (z - PP s k 2)) ^ 2) / 4 -/ ring
  have Rr (k) : |‖p-Pt s k‖-r k| ≤ rho := by rw [re]; /-> ⊢ |‖p - Pt s k‖ - ‖c - Pt s k‖| ≤ rho -/ exact (abs_norm_sub_norm_le _ _).trans (by rwa [sub_sub_sub_cancel_right])
  have tD (k) : |‖p-Pt s k‖^2-t k| ≤ D k := by
    have : 0 ≤ r k := Real.sqrt_nonneg _
    rw [← r2, sq_sub_sq, mul_comm, abs_mul]
    --> ⊢ |‖p - Pt s k‖ - r k| * |‖p - Pt s k‖ + r k| ≤ D k
    refine mul_le_mul (Rr k) ?_ (abs_nonneg _) ro
    --> ⊢ |‖p - Pt s k‖ + r k| ≤ 2 * r k + rho
    rw [abs_of_nonneg (add_nonneg (norm_nonneg _) this)]; /-> ⊢ ‖p - Pt s k‖ + r k ≤ 2 * r k + rho -/ linarith only [(abs_le.1 (Rr k)).2]
  let u (k) := if r k < th then 1/(r k+rho) else 1/‖p-Pt s k‖
  have hu (k) : |u k-uv k-us k*(‖p-Pt s k‖^2-t k)| ≤ ue k := by
    simp only [u, uv, us, ue]; split_ifs with g
    --> g : r k < th  ⊢ |1 / (r k + rho) - 1 / (r k + rho) - 0 * (‖p - Pt s k‖ ^ 2 - t k)| ≤ 0
    · simp
    --> g : ¬r k < th
    --> ⊢ |1 / ‖p - Pt s k‖ - 1 / r k - -1 / (2 * r k ^ 3) * (‖p - Pt s k‖ ^ 2 - t k)| ≤ ierr (r k) rho (r k - rho)
    have a : 2*rho ≤ r k := (le_max_left _ _).trans (not_lt.1 g)
    have b := abs_le.1 (Rr k)
    --> b : -rho ≤ ‖p - Pt s k‖ - r k ∧ ‖p - Pt s k‖ - r k ≤ rho
    rw [← r2]; /-> ⊢ |1 / ‖p - Pt s k‖ - 1 / r k - -1 / (2 * r k ^ 3) * (‖p - Pt s k‖ ^ 2 - r k ^ 2)| ≤ ierr (r k) rho (r k - rho) -/ apply inv_err _ _ _ (Rr k) <;> linarith only [a, b.1, b.2, R0 k, ro]
  have he (k) (g : k < KK) : |EE s k p-ev k-es k*(‖p-Pt s k‖^2-t k)| ≤ ee k := by
    obtain ⟨a, b, _⟩ := o.p k g
    --> a : 0 < da s k;  b : 0 < db s k
    --> right✝ : 0 < dw s k ∧ 0 ≤ ZZ s k ∧ 0 ≤ YY s k ∧ ∀ j < 3, |PP s k j| < 1000
    have := sca (ev k) (exp_err (sca (-db s k) (tD k)))
    --> this : |ev k * (Real.exp (-db s k * (‖p - Pt s k‖ ^ 2 - t k)) - 1 - -db s k * (‖p - Pt s k‖ ^ 2 - t k))| ≤ |ev k| * (Real.exp (|(-db s k)| * D k) - 1 - |(-db s k)| * D k)
    rw [abs_neg, abs_of_pos b, abs_of_pos (show 0 < ev k from mul_pos a (Real.exp_pos _))] at this
    --> this : … ≤ ev k * (Real.exp (db s k * D k) - 1 - db s k * D k)
    refine aeq this ?_
    --> ⊢ … = ev k * (Real.exp (-db s k * (‖p - Pt s k‖ ^ 2 - t k)) - 1 - -db s k * (‖p - Pt s k‖ ^ 2 - t k))
    have : EE s k p = ev k*Real.exp (-db s k*(‖p-Pt s k‖^2-t k)) := by
      simp only [EE, ev, mul_assoc, ← Real.exp_add]; congr 2; /-> ⊢ -db s k * ‖p - Pt s k‖ ^ 2 = -db s k * t k + -db s k * (‖p - Pt s k‖ ^ 2 - t k) -/ ring
    rw [this]; simp only [es]; /-> ⊢ ev k * … - ev k - -db s k * ev k * (‖p - Pt s k‖ ^ 2 - t k) = ev k * (Real.exp (-db s k * (‖p - Pt s k‖ ^ 2 - t k)) - 1 - -db s k * (‖p - Pt s k‖ ^ 2 - t k)) -/ ring
  have mP : Md m (phi s p) Ph := Md.sum _ fun k g => Md.rad (by rw [ta]; /-> k : ℕ;  g : k < KK  ⊢ |EE s k p - ev k - es k * (‖p - Pt s k‖ ^ 2 - t k)| ≤ ee k -/ exact he k g)
  have mG : Md m (∑ k ∈ range KK, EE s k p*(YY s k*u k+AA s k-BB s k*‖p-Pt s k‖^2)) G := Md.sum _ fun k g => Md.rad (by
    --> k : ℕ;  g : k < KK
    --> ⊢ |EE s k p * (YY s k * u k + AA s k - BB s k * ‖p - Pt s k‖ ^ 2) - ev k * pv k - gs k * Ln m (C k)| ≤ merr (ev k) (|es k| * D k) (ee k) (pv k) (|ps k| * D k) (|YY s k| * ue k)
    have : |(YY s k*u k+AA s k-BB s k*‖p-Pt s k‖^2)-pv k-ps k*(‖p-Pt s k‖^2-t k)| ≤ |YY s k| * ue k := aeq (sca _ (hu k)) (by simp only [pv, ps]; /-> ⊢ YY s k * u k + AA s k - BB s k * ‖p - Pt s k‖ ^ 2 - (YY s k * uv k + AA s k - BB s k * t k) - (YY s k * us k - BB s k) * (‖p - Pt s k‖ ^ 2 - t k) = YY s k * (u k - uv k - us k * (‖p - Pt s k‖ ^ 2 - t k)) -/ ring)
    exact aeq (mul_err (he k g) this (sca _ (tD k)) (sca _ (tD k))) (by simp only [ta, gs]; /-> ⊢ … - (ev k * ps k + pv k * es k) * (‖p - Pt s k‖ ^ 2 - t k) = EE s k p * (YY s k * u k + AA s k - BB s k * ‖p - Pt s k‖ ^ 2) - ev k * pv k - (ev k * (ps k * (‖p - Pt s k‖ ^ 2 - t k)) + pv k * (es k * (‖p - Pt s k‖ ^ 2 - t k))) -/ ring))
  have mV : Md m (∑ k ∈ range 57, ZZ s k*u k) V := Md.sum _ fun k _ => Md.rad (aeq (sca _ (hu k)) (by rw [ta]; /-> k : ℕ;  x✝ : k < 57  ⊢ ZZ s k * u k - ZZ s k * uv k - ZZ s k * us k * (‖p - Pt s k‖ ^ 2 - t k) = ZZ s k * (u k - uv k - us k * (‖p - Pt s k‖ ^ 2 - t k)) -/ ring))
  have mW : Md m (∑ k ∈ range 58, WW k*u k) Wm := Md.sum _ fun k _ => Md.rad (aeq (sca _ (hu k)) (by rw [ta]; /-> k : ℕ;  x✝ : k < 58  ⊢ WW k * u k - WW k * uv k - WW k * us k * (‖p - Pt s k‖ ^ 2 - t k) = WW k * (u k - uv k - us k * (‖p - Pt s k‖ ^ 2 - t k)) -/ ring))
  have sv0 : 0 < sv := add_pos_of_pos_of_nonneg s0 (mul_nonneg s1.le (t0 _))
  have sl0 : 0 < sl := lt_max_of_lt_left s0
  have ws : wid s p-sv = dS s 1*(‖p-Pt s (KK+MM)‖^2-t (KK+MM)) := by unfold wid sv; /-> ⊢ dS s 0 + dS s 1 * ‖p - Pt s (KK + MM)‖ ^ 2 - (dS s 0 + dS s 1 * t (KK + MM)) = … -/ ring
  have wd : |wid s p-sv| ≤ sd := by rw [ws]; /-> ⊢ |dS s 1 * (‖p - Pt s (KK + MM)‖ ^ 2 - t (KK + MM))| ≤ sd -/ simpa only [abs_of_pos s1] using sca (dS s 1) (tD (KK+MM))
  have wl : sl ≤ wid s p := max_le (le_add_of_nonneg_right (by positivity)) (by linarith only [(abs_le.1 wd).1])
  have mK : Md m (∑ k ∈ range 57, ZZ s k*u k+c2*(1/√(wid s p))) VK := mV.add (Md.rad (aeq (sca c2
    (inv_err (Real.sqrt_pos.2 sv0) (Real.sqrt_pos.2 sl0) (Real.sqrt_le_sqrt wl) (sqrt_err sl0.le wl sv0 wd))) (by
      --> ⊢ c2 * (1 / √(wid s p)) - c2 * (1 / √sv) - c2 * (-1 / (2 * √sv ^ 3) * dS s 1) * Ln m (C (KK + MM)) = c2 * (1 / √(wid s p) - 1 / √sv - -1 / (2 * √sv ^ 3) * (√(wid s p) ^ 2 - √sv ^ 2))
      rw [Real.sq_sqrt sv0.le, Real.sq_sqrt (sl0.le.trans wl), ws, ta]; /-> ⊢ … - c2 * (-1 / (2 * √sv ^ 3) * dS s 1) * (‖p - Pt s (KK + MM)‖ ^ 2 - t (KK + MM)) = c2 * (1 / √(wid s p) - 1 / √sv - -1 / (2 * √sv ^ 3) * (dS s 1 * (‖p - Pt s (KK + MM)‖ ^ 2 - t (KK + MM)))) -/ ring)))
  obtain ⟨L, mU, LU⟩ : ∃ L, Md m L U ∧ L ≤ UU s p := by
    have ex (C v s) : Md m (v+s*Ln m C) (Rd C v s 0) := Md.rad (by simp)
    refine ⟨_, Md.sum MM fun k _ => (ex (C (KK+k)) (b0 k-b1 k*((D (KK+k)+zz k*sd)*sd/(S k*(sl+dv s k)))) (-b1 k/S k)).add (ex (C (KK+MM)) 0 ((b1 k*zz k-b0 k/2)/S k*dS s 1)), sum_le_sum fun k g => ?_⟩
    --> k : ℕ;  g : k ∈ range MM
    --> ⊢ b0 k - b1 k * ((D (KK + k) + zz k * sd) * sd / (S k * (sl + dv s k))) + -b1 k / S k * Ln m (C (KK + k)) + (0 + (b1 k * zz k - b0 k / 2) / S k * dS s 1 * Ln m (C (KK + MM))) ≤ dq s k * softCoulomb (1 / √(wid s p + dv s k)) ‖p - Pt s (KK + k)‖
    obtain ⟨q, v⟩ := o.q k (mem_range.1 g)
    --> q : 0 < dq s k;  v : 0 < dv s k
    have S0 : 0 < S k := add_pos sv0 v
    refine le_trans (le_of_eq ?_) (soft_tan (add_pos sl0 v) (add_le_add wl le_rfl) S0 q (tD _) (aeq wd (add_sub_add_right_eq_sub _ _ _)))
    --> ⊢ … = dq s k * cc / √(S k) * ((1 - (wid s p + dv s k - S k) / (2 * S k)) * boys 0 (t (KK + k) / S k) - ((‖p - Pt s (KK + k)‖ ^ 2 - t (KK + k) - t (KK + k) / S k * (wid s p + dv s k - S k)) / S k + (D (KK + k) + |t (KK + k) / S k| * sd) * sd / (S k * (sl + dv s k))) * boys 1 (t (KK + k) / S k))
    rw [abs_of_nonneg (div_nonneg (t0 _) S0.le), show wid s p+dv s k-S k = wid s p-sv from add_sub_add_right_eq_sub _ _ _, ws]
    --> ⊢ … = dq s k * cc / √(S k) * ((1 - dS s 1 * (‖p - Pt s (KK + MM)‖ ^ 2 - t (KK + MM)) / (2 * S k)) * boys 0 (t (KK + k) / S k) - ((… - t (KK + k) / S k * (dS s 1 * (‖p - Pt s (KK + MM)‖ ^ 2 - t (KK + MM)))) / S k + (D (KK + k) + t (KK + k) / S k * sd) * sd / (S k * (sl + dv s k))) * boys 1 (t (KK + k) / S k))
    simp only [ta, b0, b1, bb, fb0_eq, fb1_eq, zz]; ring
  have rg {x A} (a : Md m x A) : |x-A 4| ≤ lin h (A 0) (A 1) (A 2) (A 3)+A 5 :=
    aeq ((abs_add_le _ _).trans (add_le_add (HL A) a)) (by ring)
  have pM : |phi s p-Ph 4| ≤ pm := rg mP
  have P0 : 0 < Ph 4 := sum_pos (fun k g => mul_pos (o.p k (mem_range.1 g)).1 (Real.exp_pos _)) ⟨0, mem_range.2 (by linarith only [o.K])⟩
  have ff : 0 < f0 := Real.sqrt_pos.2 P0
  have mf : Md m (√(phi s p)) f := by
    have a := sqrt_err (lo := if Ph 4 < pm then 0 else Ph 4-pm) (by split_ifs with g; exacts [le_rfl, by linarith only [g]]) (by split_ifs; exacts [o.ph p, by linarith only [(abs_le.1 pM).1]]) P0 pM
    --> a : |√(phi s p) - √(Ph 4)| ≤ pm / (√(if Ph 4 < pm then 0 else Ph 4 - pm) + √(Ph 4))
    have e : √(phi s p)-f 4-Ln m f = ((phi s p-Ph 4-Ln m Ph)-(√(phi s p)-f0)^2)/(2*f0) := by
      have e1 : f0^2 = Ph 4 := Real.sq_sqrt P0.le
      have e2 : Ln m f = Ln m Ph/(2*f0) := by simp [Ln, f]; /-> ⊢ Ph 0 / (2 * f0) * m 0 + Ph 1 / (2 * f0) * m 1 + Ph 2 / (2 * f0) * m 2 + Ph 3 / (2 * f0) * m 3 = (Ph 0 * m 0 + Ph 1 * m 1 + Ph 2 * m 2 + Ph 3 * m 3) / (2 * f0) -/ ring
      rw [e2, show f 4 = f0 from rfl]; field_simp
      --> ⊢ f0 * (√(phi s p) - f0) * 2 - Ln m Ph = phi s p - Ph 4 - Ln m Ph - (√(phi s p) - f0) ^ 2
      linarith only [e1, Real.sq_sqrt (o.ph p)]
    rw [Md, e, abs_div, abs_of_pos (mul_pos two_pos ff)]
    --> ⊢ |phi s p - Ph 4 - Ln m Ph - (√(phi s p) - f0) ^ 2| / (2 * f0) ≤ f 5
    refine div_le_div_of_nonneg_right ((abs_sub _ _).trans (add_le_add mP ?_)) (mul_pos two_pos ff).le
    --> ⊢ |(√(phi s p) - f0) ^ 2| ≤ (pm / (√(if Ph 4 < pm then 0 else Ph 4 - pm) + f0)) ^ 2
    rw [abs_pow]; /-> ⊢ |√(phi s p) - f0| ^ 2 ≤ (pm / (√(if Ph 4 < pm then 0 else Ph 4 - pm) + f0)) ^ 2 -/ exact pow_le_pow_left₀ (abs_nonneg _) a 2
  have mPV : Md m _ PV := mP.mul HL mK
  --> mPV : Md m (phi s p * (∑ k ∈ range 57, ZZ s k * u k + c2 * (1 / √(wid s p)))) PV
  have mfU : Md m _ fU := mf.mul HL mU
  --> mfU : Md m (√(phi s p) * L) fU
  have m0 : Md m (FF s p u) F0 := mG.sub (mPV.add mW)
  have m1 : Md m _ F1 := m0.add (mfU.add mfU)
  --> m1 : Md m (FF s p u + (√(phi s p) * L + √(phi s p) * L)) F1
  rcases ite_eq_iff.1 H with ⟨g, B⟩|⟨_, B⟩
  swap; /-> left✝ : ¬(lin h (F0 0) (F0 1) (F0 2) (F0 3) + F0 5 < F0 4 + dS s 2 ∨ lin h (F1 0) (F1 1) (F1 2) (F1 3) + F1 5 < F1 4 + dS s 2);  B : 1 = 0 -/ exact absurd B one_ne_zero
  --> g : lin h (F0 0) (F0 1) (F0 2) (F0 3) + F0 5 < F0 4 + dS s 2 ∨ lin h (F1 0) (F1 1) (F1 2) (F1 3) + F1 5 < F1 4 + dS s 2
  --> B : bad = 0
  have mo : FF s p u ≤ FF s p fun k => 1/‖p-Pt s k‖ := o.mono p fun k l => by
    --> k : ℕ;  l : k < KK  ⊢ 0 ≤ (EE s k p * YY s k - phi s p * ZZ s k - WW k) * (1 / ‖p - Pt s k‖ - u k)
    have b := sum_eq_zero_iff.1 B k (mem_range.2 l)
    --> b : (if r k < th then if YY s k * (ev k - |es k| * D k - ee k) < ZZ s k * (Ph 4 + pm) + WW k then 1 else 0 else 0) = 0
    simp only [u]; split_ifs with n
    swap; /-> n : ¬r k < th  ⊢ 0 ≤ (EE s k p * YY s k - phi s p * ZZ s k - WW k) * (1 / ‖p - Pt s k‖ - 1 / ‖p - Pt s k‖) -/ simp
    --> n : r k < th
    --> ⊢ 0 ≤ (EE s k p * YY s k - phi s p * ZZ s k - WW k) * (1 / ‖p - Pt s k‖ - 1 / (r k + rho))
    rw [if_pos n] at b
    --> b : (if YY s k * (ev k - |es k| * D k - ee k) < ZZ s k * (Ph 4 + pm) + WW k then 1 else 0) = 0
    have b := not_lt.1 (mt (ite_eq_right_iff.1 b) one_ne_zero)
    --> b : ZZ s k * (Ph 4 + pm) + WW k ≤ YY s k * (ev k - |es k| * D k - ee k)
    obtain ⟨_, _, _, Z, Y, _⟩ := o.p k l
    --> left✝² : 0 < da s k;  left✝¹ : 0 < db s k;  left✝ : 0 < dw s k;  Z : 0 ≤ ZZ s k;  Y : 0 ≤ YY s k
    --> right✝ : ∀ j < 3, |PP s k j| < 1000
    refine mul_nonneg ?_ (sub_nonneg.2 (one_div_le_one_div_of_le (R0 k) (by linarith only [(abs_le.1 (Rr k)).2])))
    --> ⊢ 0 ≤ EE s k p * YY s k - phi s p * ZZ s k - WW k
    linarith only [b, mul_le_mul_of_nonneg_left (abs_le.1 pM).2 Z, mul_le_mul_of_nonneg_left (add_le_add (abs_le.1 (he k l)).1 (abs_le.1 (sca (es k) (tD k))).1) Y]
  rcases g with g|g
  --> g : lin h (F0 0) (F0 1) (F0 2) (F0 3) + F0 5 < F0 4 + dS s 2
  · linarith only [g, mo, (abs_le.1 (rg m0)).1, o.fu p]
  --> g : lin h (F1 0) (F1 1) (F1 2) (F1 3) + F1 5 < F1 4 + dS s 2
  · linarith only [g, mo, (abs_le.1 (rg m1)).1, mul_le_mul_of_nonneg_left LU (Real.sqrt_nonneg (phi s p))]
lemma In.spl {p x y z h} (I : In p x y z h) : ∃ i ∈ range 2, ∃ j ∈ range 2, ∃ k ∈ range 2, In p (x+sg i*(h/2)) (y+sg j*(h/2)) (z+sg k*(h/2)) (h/2) := by
  have k {a x : ℝ} (H : |a-x| ≤ h) : ∃ i ∈ range 2, |a-(x+sg i*(h/2))| ≤ h/2 := by
    obtain ⟨_, _⟩ := abs_le.1 H
    --> left✝ : -h ≤ a - x;  right✝ : a - x ≤ h
    rcases le_total a x with g|g
    --> g : a ≤ x
    · refine ⟨0, by simp, ?_⟩; rw [show sg 0 = -1 from rfl, abs_le]; /-> ⊢ -(h / 2) ≤ a - (x + -1 * (h / 2)) ∧ a - (x + -1 * (h / 2)) ≤ h / 2 -/ constructor <;> linarith
    --> g : x ≤ a
    · refine ⟨1, by simp, ?_⟩; rw [show sg 1 = 1 from rfl, abs_le]; /-> ⊢ -(h / 2) ≤ a - (x + 1 * (h / 2)) ∧ a - (x + 1 * (h / 2)) ≤ h / 2 -/ constructor <;> linarith
  obtain ⟨i,a,b⟩ := k I.1; obtain ⟨j,c,d⟩ := k I.2.1; obtain ⟨l,e,f⟩ := k I.2.2
  --> i : ℕ;  a : i ∈ range 2;  b : |p.ofLp 0 - (x + sg i * (h / 2))| ≤ h / 2;  j : ℕ;  c : j ∈ range 2
  --> d : |p.ofLp 1 - (y + sg j * (h / 2))| ≤ h / 2;  l : ℕ;  e : l ∈ range 2
  --> f : |p.ofLp 2 - (z + sg l * (h / 2))| ≤ h / 2
  exact ⟨i,a,j,c,l,e,b,d,f⟩
lemma OK.tr (o : OK s) (n) {p x y z h} (I : In p x y z h) (H : tree n s x y z h = 0) : Good s p := by
  induction n generalizing x y z h with
  --> H : tree 0 s x y z h = 0
  | zero => rw [tree] at H; /-> H : (if 0 = 0 then 1 else if leaf s x y z h = 0 then 0 else ∑ i ∈ range 2, ∑ j ∈ range 2, ∑ k ∈ range 2, tree (0 - 1) s (x + sg i * (h / 2)) (y + sg j * (h / 2)) (z + sg k * (h / 2)) (h / 2)) = 0 -/ simp at H
  | succ n ih =>
    --> ih : ∀ {x y z h : ℝ}, In p x y z h → tree n s x y z h = 0 → Good s p;  H : tree (n + 1) s x y z h = 0
    rw [tree, if_neg n.succ_ne_zero] at H
    --> H : (if leaf s x y z h = 0 then 0 else ∑ i ∈ range 2, ∑ j ∈ range 2, ∑ k ∈ range 2, tree (n + 1 - 1) s (x + sg i * (h / 2)) (y + sg j * (h / 2)) (z + sg k * (h / 2)) (h / 2)) = 0
    split_ifs at H with g
    --> g : leaf s x y z h = 0;  H : 0 = 0
    · exact o.lf I g
    --> g : ¬leaf s x y z h = 0
    --> H : ∑ i ∈ range 2, ∑ j ∈ range 2, ∑ k ∈ range 2, tree (n + 1 - 1) s (x + sg i * (h / 2)) (y + sg j * (h / 2)) (z + sg k * (h / 2)) (h / 2) = 0
    obtain ⟨i,a,j,b,k,c,I⟩ := I.spl
    --> i : ℕ;  a : i ∈ range 2;  j : ℕ;  b : j ∈ range 2;  k : ℕ;  c : k ∈ range 2
    --> I : In p (x + sg i * (h / 2)) (y + sg j * (h / 2)) (z + sg k * (h / 2)) (h / 2)
    simp only [sum_eq_zero_iff] at H
    --> H : ∀ i ∈ range 2, ∀ i_1 ∈ range 2, ∀ i_2 ∈ range 2, tree (n + 1 - 1) s (x + sg i * (h / 2)) (y + sg i_1 * (h / 2)) (z + sg i_2 * (h / 2)) (h / 2) = 0
    exact ih I (H i a j b k c)
lemma OK.tp (o : OK s) (n c) {p x y z h} (I : In p x y z h) (H : ∀ m < 64, Numerics.top n m c s x y z h = 0) : Good s p := by
  induction n generalizing c x y z h with
  --> H : ∀ m < 64, top 0 m c s x y z h = 0
  | zero => have H := H 0 (by simp); rw [Numerics.top] at H; /-> H : (if 0 = 0 then 1 else if 100 * h ^ 2 < 0.1 + (x + 1.9) ^ 2 + (y + 1) ^ 2 + (z + 7.5) ^ 2 then if c % 64 = 0 then tree 22 s x y z h else 0 else ∑ i ∈ range 2, ∑ j ∈ range 2, ∑ k ∈ range 2, top (0 - 1) 0 ((c * 11 + 4 * i + 2 * j + k) % 1000003) s (x + sg i * (h / 2)) (y + sg j * (h / 2)) (z + sg k * (h / 2)) (h / 2)) = 0 -/ simp at H
  | succ n ih =>
    --> ih : ∀ (c : ℕ) {x y z h : ℝ}, In p x y z h → (∀ m < 64, top n m c s x y z h = 0) → Good s p
    --> H : ∀ m < 64, top (n + 1) m c s x y z h = 0
    unfold Numerics.top at H
    --> H : ∀ m < 64, (if n + 1 = 0 then 1 else if 100 * h ^ 2 < 0.1 + (x + 1.9) ^ 2 + (y + 1) ^ 2 + (z + 7.5) ^ 2 then if c % 64 = m then tree 22 s x y z h else 0 else ∑ i ∈ range 2, ∑ j ∈ range 2, ∑ k ∈ range 2, top (n + 1 - 1) m ((c * 11 + 4 * i + 2 * j + k) % 1000003) s (x + sg i * (h / 2)) (y + sg j * (h / 2)) (z + sg k * (h / 2)) (h / 2)) = 0
    simp only [if_neg n.succ_ne_zero] at H
    --> H : ∀ m < 64, (if … then … else …) = 0
    by_cases g : 100*h^2 < 0.1+(x+1.9)^2+(y+1)^2+(z+7.5)^2
    --> g : 100 * h ^ 2 < 0.1 + (x + 1.9) ^ 2 + (y + 1) ^ 2 + (z + 7.5) ^ 2
    · have H := H (c%64) (by omega)
      --> H : (if … then if c % 64 = c % 64 then tree 22 s x y z h else 0 else ∑ i ∈ range 2, ∑ j ∈ range 2, ∑ k ∈ range 2, top (n + 1 - 1) (c % 64) … s (x + sg i * (h / 2)) (y + sg j * (h / 2)) (z + sg k * (h / 2)) (h / 2)) = 0
      rw [if_pos g, if_pos rfl] at H; /-> H : tree 22 s x y z h = 0 -/ exact o.tr _ I H
    --> g : ¬100 * h ^ 2 < 0.1 + (x + 1.9) ^ 2 + (y + 1) ^ 2 + (z + 7.5) ^ 2
    obtain ⟨i,a,j,b,k,d,I⟩ := I.spl
    --> i : ℕ;  a : i ∈ range 2;  j : ℕ;  b : j ∈ range 2;  k : ℕ;  d : k ∈ range 2
    --> I : In p (x + sg i * (h / 2)) (y + sg j * (h / 2)) (z + sg k * (h / 2)) (h / 2)
    simp only [if_neg g, sum_eq_zero_iff] at H
    --> H : ∀ m < 64, ∀ i ∈ range 2, ∀ i_1 ∈ range 2, ∀ i_2 ∈ range 2, top (n + 1 - 1) m ((c * 11 + 4 * i + 2 * i_1 + i_2) % 1000003) s (x + sg i * (h / 2)) (y + sg i_1 * (h / 2)) (z + sg i_2 * (h / 2)) (h / 2) = 0
    exact ih _ I fun m l => H m l i a j b k d
end W
end
end

-- Module Main
theorem Facts.Num (h : _root_.Facts) : Num.Facts :=
  ⟨h.1, h.2.1, h.2.2.1, h.2.2.2.1, h.2.2.2.2.1, h.2.2.2.2.2.1, trivial⟩
section
noncomputable section
namespace W
open QM Finset Numerics
variable {s : ℕ}
lemma OK.out (o : OK s) {p} (I : ¬In p 0 0 0 1048576)
    (H : ∑ k ∈ range KK, da s k*(2*(|AA s k|+|BB s k|+|far s|)/db s k^2/1000000000000)+0.000001 < dS s 2) : Good s p := by
  intro _
  --> a✝ : ∀ (k : ℕ), 0 < ‖p - Pt s k‖
  --> ⊢ 0 ≤ (FF s p fun k => 1 / ‖p - Pt s k‖) + 2 * (√(phi s p) * UU s p) + dS s 2
  have R (k) (g : k < KK) : 1000000 ≤ ‖p-Pt s k‖ := by
    by_contra! n
    --> n : ‖p - Pt s k‖ < 1000000  ⊢ False
    have (j : Fin 3) : |p j-0| ≤ 1048576 := by
      have a : |p j-Pt s k j| ≤ _ := PiLp.norm_apply_le (p-Pt s k) j
      --> a : |p.ofLp j - (Pt s k).ofLp j| ≤ ‖p - Pt s k‖
      have e : Pt s k j = PP s k j := by fin_cases j <;> rfl
      rw [e] at a; rw [sub_zero]
      --> a : |p.ofLp j - PP s k ↑j| ≤ ‖p - Pt s k‖  ⊢ |p.ofLp j| ≤ 1048576
      linarith [(o.p k g).2.2.2.2.2 j j.2, abs_sub_abs_le_abs_sub (p j) (PP s k j)]
    exact I ⟨this 0, this 1, this 2⟩
  have s0 := o.s0; have s1 := o.s1
  --> s0 : 0 < dS s 0;  s1 : 0 < dS s 1
  have v : ∑ k ∈ range 57, ZZ s k*(1/‖p-Pt s k‖)+c2*(1/√(wid s p)) ≤ far s := by
    rw [o.z]; refine add_le_add (sum_le_sum fun k g => ?_) ?_
    --> k : ℕ;  g : k ∈ range KK  ⊢ ZZ s k * (1 / ‖p - Pt s k‖) ≤ ZZ s k
    · have g := mem_range.1 g
      --> g : k < KK
      exact mul_le_of_le_one_right (o.p k g).2.2.2.1 (div_le_one_of_le₀ (by linarith [R k g]) (norm_nonneg _))
    --> ⊢ c2 * (1 / √(wid s p)) ≤ c2 * (1 / √(dS s 0))
    · unfold c2; gcongr; /-> ⊢ dS s 0 ≤ wid s p -/ exact le_add_of_nonneg_right (by positivity)
  have a : ∑ k ∈ range KK, (EE s k p*far s-EE s k p*(YY s k*(1/‖p-Pt s k‖)+AA s k-BB s k*‖p-Pt s k‖^2)) ≤ ∑ k ∈ range KK, da s k*(2*(|AA s k|+|BB s k|+|far s|)/db s k^2/1000000000000) := sum_le_sum fun k g => by
    --> k : ℕ;  g : k ∈ range KK
    --> ⊢ EE s k p * far s - EE s k p * (YY s k * (1 / ‖p - Pt s k‖) + AA s k - BB s k * ‖p - Pt s k‖ ^ 2) ≤ da s k * (2 * (|AA s k| + |BB s k| + |far s|) / db s k ^ 2 / 1000000000000)
    have g := mem_range.1 g
    --> g : k < KK
    obtain ⟨a,b,_,_,Y,_⟩ := o.p k g
    --> a : 0 < da s k;  b : 0 < db s k;  left✝¹ : 0 < dw s k;  left✝ : 0 ≤ ZZ s k;  Y : 0 ≤ YY s k
    --> right✝ : ∀ j < 3, |PP s k j| < 1000
    have T : 1000000000000 ≤ ‖p-Pt s k‖^2 := by nlinarith only [R k g]
    have y : 0 ≤ YY s k*(1/‖p-Pt s k‖) := by positivity
    rw [← mul_sub, EE]; generalize ‖p-Pt s k‖^2 = t at *
    --> t : ℝ;  T : 1000000000000 ≤ t  ⊢ da s k * Real.exp (-db s k * t) * (far s - (… - BB s k * t)) ≤ …
    have t0 : 0 < t := by linarith only [T]
    have t1 : 1 ≤ t := by linarith only [T]
    calc _ ≤ da s k*Real.exp (-db s k*t)*((|AA s k|+|BB s k|+|far s|)*t) := by
          gcongr
          --> ⊢ far s - (YY s k * (1 / ‖p - Pt s k‖) + AA s k - BB s k * t) ≤ (|AA s k| + |BB s k| + |far s|) * t
          linarith only [y, le_mul_of_one_le_right (abs_nonneg (AA s k)) t1, le_mul_of_one_le_right (abs_nonneg (far s)) t1, le_abs_self (far s), neg_abs_le (AA s k), mul_le_mul_of_nonneg_right (le_abs_self (BB s k)) t0.le]
      _ ≤ da s k*((db s k*t)^2/2)⁻¹*((|AA s k|+|BB s k|+|far s|)*t) := by
          rw [neg_mul, Real.exp_neg]; gcongr
          --> ⊢ (db s k * t) ^ 2 / 2 ≤ Real.exp (db s k * t)
          linarith only [Real.quadratic_le_exp_of_nonneg (mul_pos b t0).le, mul_pos b t0]
      _ = da s k*(2*(|AA s k|+|BB s k|+|far s|)/db s k^2/t) := by field_simp
      _ ≤ _ := by gcongr
  rw [sum_sub_distrib, ← sum_mul, ← phi] at a
  --> a : phi s p * far s - ∑ x ∈ range KK, EE s x p * (YY s x * (1 / ‖p - Pt s x‖) + AA s x - BB s x * ‖p - Pt s x‖ ^ 2) ≤ …
  rw [FF, ww le_rfl]
  --> ⊢ 0 ≤ ∑ k ∈ range KK, EE s k p * (YY s k * (1 / ‖p - Pt s k‖) + AA s k - BB s k * ‖p - Pt s k‖ ^ 2) - (phi s p * (∑ k ∈ range 57, ZZ s k * (1 / ‖p - Pt s k‖) + c2 * (1 / √(wid s p))) + (1 / ‖p - Pt s 51‖ - 1 / ‖p - Pt s 57‖)) + 2 * (√(phi s p) * UU s p) + dS s 2
  linarith [o.fu p, mul_le_mul_of_nonneg_left v (o.ph p), one_div_le_one_div_of_le (by norm_num) (R 51 (by linarith [o.K])), one_div_nonneg.2 (norm_nonneg (p-Pt s 57))]
lemma OK.ons (o : OK s) {N} (x : Config N) (d : ∀ i j, i ≠ j → x i ≠ x j) :
    ∑ i, (2*(√(phi s (x i))*UU s (x i))-phi s (x i)*(c2*(1/√(wid s (x i))))) ≤ ∑ i, phi s (x i)*(∑ j, 1/‖x i-x j‖)+selfE s := by
  have s0 := o.s0; have s1 := o.s1
  --> s0 : 0 < dS s 0;  s1 : 0 < dS s 1
  have w0 (p) : 0 < wid s p := by unfold wid; /-> ⊢ 0 < dS s 0 + dS s 1 * ‖p - Pt s (KK + MM)‖ ^ 2 -/ positivity
  have h := (posKernel_cloud_coulomb (X := Fin N ⊕ Fin MM) (Sum.elim x fun k => Pt s (KK+k)) (s := Sum.elim (fun i => wid s (x i)) fun k => dv s k)
    (by rintro (i|k); exacts [w0 _, (o.q k k.2).2])).sum_nonneg univ (Sum.elim (fun i => √(phi s (x i))) fun k : Fin MM => -dq s k) (fun a => a)
  --> h : 0 ≤ ∑ i, ∑ j, Sum.elim (fun i => √(phi s (x i))) (fun k => -dq s ↑k) i * softCoulomb (1 / √(Sum.elim (fun i => wid s (x i)) (fun k => dv s ↑k) i + Sum.elim (fun i => wid s (x i)) (fun k => dv s ↑k) j)) ‖Sum.elim x (fun k => Pt s (KK + ↑k)) i - Sum.elim x (fun k => Pt s (KK + ↑k)) j‖ * Sum.elim (fun i => √(phi s (x i))) (fun k => -dq s ↑k) j
  simp only [Fintype.sum_sum_type, Sum.elim_inl, Sum.elim_inr, sum_add_distrib, mul_neg, neg_mul, neg_neg, sum_neg_distrib] at h
  have a : ∑ i, ∑ k : Fin MM, √(phi s (x i))*softCoulomb (1/√(wid s (x i)+dv s k)) ‖x i-Pt s (KK+k)‖*dq s k = ∑ i, √(phi s (x i))*UU s (x i) := by
    simp only [UU, sum_range, mul_sum]; /-> ⊢ … = ∑ x_1, ∑ i, √(phi s (x x_1)) * (dq s ↑i * softCoulomb (1 / √(wid s (x x_1) + dv s ↑i)) ‖x x_1 - Pt s (KK + ↑i)‖) -/ exact sum_congr rfl fun _ _ => sum_congr rfl fun _ _ => by ring
  have b : ∑ k : Fin MM, ∑ i, dq s k*softCoulomb (1/√(dv s k+wid s (x i))) ‖Pt s (KK+k)-x i‖*√(phi s (x i)) = ∑ i, √(phi s (x i))*UU s (x i) := by
    rw [← a, sum_comm]; /-> ⊢ ∑ y, ∑ x_1, dq s ↑x_1 * softCoulomb (1 / √(dv s ↑x_1 + wid s (x y))) ‖Pt s (KK + ↑x_1) - x y‖ * √(phi s (x y)) = ∑ i, ∑ k, √(phi s (x i)) * softCoulomb (1 / √(wid s (x i) + dv s ↑k)) ‖x i - Pt s (KK + ↑k)‖ * dq s ↑k -/ exact sum_congr rfl fun _ _ => sum_congr rfl fun _ _ => by rw [norm_sub_rev, add_comm (dv _ _)]; /-> x✝³ : Fin N;  x✝² : x✝³ ∈ univ;  x✝¹ : Fin MM;  x✝ : x✝¹ ∈ univ  ⊢ dq s ↑x✝¹ * softCoulomb (1 / √(wid s (x x✝³) + dv s ↑x✝¹)) ‖x x✝³ - Pt s (KK + ↑x✝¹)‖ * √(phi s (x x✝³)) = √(phi s (x x✝³)) * softCoulomb (1 / √(wid s (x x✝³) + dv s ↑x✝¹)) ‖x x✝³ - Pt s (KK + ↑x✝¹)‖ * dq s ↑x✝¹ -/ ring
  have c : ∑ k : Fin MM, ∑ l : Fin MM, dq s k*softCoulomb (1/√(dv s k+dv s l)) ‖Pt s (KK+k)-Pt s (KK+l)‖*dq s l = selfE s := by
    simp only [selfE, sum_range, soft, softCoulomb_eq_boys, nsq, Fin.sum_univ_three]; rfl
  have e (i j) : √(phi s (x i))*softCoulomb (1/√(wid s (x i)+wid s (x j))) ‖x i-x j‖*√(phi s (x j)) ≤
      (phi s (x i)*(1/‖x i-x j‖)+phi s (x j)*(1/‖x j-x i‖))/2 + if i = j then phi s (x i)*(c2*(1/√(wid s (x i)))) else 0 := by
    split_ifs with g
    --> g : i = j
    --> ⊢ √(phi s (x i)) * softCoulomb (1 / √(wid s (x i) + wid s (x j))) ‖x i - x j‖ * √(phi s (x j)) ≤ (phi s (x i) * (1 / ‖x i - x j‖) + phi s (x j) * (1 / ‖x j - x i‖)) / 2 + phi s (x i) * (c2 * (1 / √(wid s (x i))))
    · subst g
      --> ⊢ √(phi s (x i)) * softCoulomb (1 / √(wid s (x i) + wid s (x i))) ‖x i - x i‖ * √(phi s (x i)) ≤ (phi s (x i) * (1 / ‖x i - x i‖) + phi s (x i) * (1 / ‖x i - x i‖)) / 2 + …
      rw [mul_right_comm, Real.mul_self_sqrt (o.ph _), sub_self, norm_zero, softCoulomb_zero, ← two_mul, Real.sqrt_mul zero_le_two, c2]
      --> ⊢ phi s (x i) * (2 * (1 / (√2 * √(wid s (x i)))) / √Real.pi) ≤ (phi s (x i) * (1 / 0) + phi s (x i) * (1 / 0)) / 2 + phi s (x i) * (2 / √Real.pi / √2 * (1 / √(wid s (x i))))
      apply le_of_eq; /-> ⊢ phi s (x i) * (2 * (1 / (√2 * √(wid s (x i)))) / √Real.pi) = (phi s (x i) * (1 / 0) + phi s (x i) * (1 / 0)) / 2 + phi s (x i) * (2 / √Real.pi / √2 * (1 / √(wid s (x i)))) -/ ring
    --> g : ¬i = j
    --> ⊢ √(phi s (x i)) * softCoulomb (1 / √(wid s (x i) + wid s (x j))) ‖x i - x j‖ * √(phi s (x j)) ≤ (phi s (x i) * (1 / ‖x i - x j‖) + phi s (x j) * (1 / ‖x j - x i‖)) / 2 + 0
    · rw [mul_right_comm, norm_sub_rev (x j), ← add_mul, add_zero, mul_div_right_comm]
      --> ⊢ √(phi s (x i)) * √(phi s (x j)) * … ≤ (phi s (x i) + phi s (x j)) / 2 * (1 / ‖x i - x j‖)
      refine mul_le_mul ?_ (softCoulomb_le _ (norm_sub_pos_iff.2 (d i j g))) (softCoulomb_nonneg (by positivity) _) (by linarith only [o.ph (x i), o.ph (x j)])
      --> ⊢ √(phi s (x i)) * √(phi s (x j)) ≤ (phi s (x i) + phi s (x j)) / 2
      linarith only [sq_nonneg (√(phi s (x i))-√(phi s (x j))), Real.sq_sqrt (o.ph (x i)), Real.sq_sqrt (o.ph (x j))]
  have f := sum_le_sum (s := univ) fun i _ => sum_le_sum (s := univ) fun j _ => e i j
  --> f : ∑ i, ∑ i_1, √(phi s (x i)) * softCoulomb (1 / √(wid s (x i) + wid s (x i_1))) ‖x i - x i_1‖ * √(phi s (x i_1)) ≤ ∑ i, ∑ i_1, ((phi s (x i) * (1 / ‖x i - x i_1‖) + phi s (x i_1) * (1 / ‖x i_1 - x i‖)) / 2 + if i = i_1 then phi s (x i) * (c2 * (1 / √(wid s (x i)))) else 0)
  simp only [sum_add_distrib, ← sum_div, sum_ite_eq, mem_univ, if_true] at f
  --> f : … ≤ (∑ x_1, ∑ x_2, phi s (x x_1) * (1 / ‖x x_1 - x x_2‖) + ∑ x_1, ∑ x_2, phi s (x x_2) * (1 / ‖x x_2 - x x_1‖)) / 2 + ∑ x_1, phi s (x x_1) * (c2 * (1 / √(wid s (x x_1))))
  rw [sum_comm (f := fun i j => phi s (x j)*(1/‖x j-x i‖))] at f
  --> f : … ≤ (… + ∑ y, ∑ x_1, phi s (x y) * (1 / ‖x y - x x_1‖)) / 2 + …
  simp only [sum_sub_distrib, ← mul_sum] at f ⊢
  --> f : … ≤ (∑ x_1, phi s (x x_1) * ∑ i, 1 / ‖x x_1 - x i‖ + ∑ x_1, phi s (x x_1) * ∑ i, 1 / ‖x x_1 - x i‖) / 2 + …
  --> ⊢ 2 * ∑ i, √(phi s (x i)) * UU s (x i) - ∑ x_1, phi s (x x_1) * (c2 * (1 / √(wid s (x x_1)))) ≤ …
  linarith only [h, a, b, c, f]
def Nu (s) := nucleiOf 57 (nZ s) (nX s)
lemma vn (s p) : Vn (Nu s) p = ∑ k ∈ range 57, ZZ s k*(1/‖p-Pt s k‖) := by
  rw [Vn, Nu, sum_nucleiOf]; refine sum_congr rfl fun k g => ?_
  --> k : ℕ;  g : k ∈ range 57
  --> ⊢ (nZ s k, !₂[nX s k 0, nX s k 1, nX s k 2]).1 / ‖p - (nZ s k, !₂[nX s k 0, nX s k 1, nX s k 2]).2‖ = ZZ s k * (1 / ‖p - Pt s k‖)
  have g := mem_range.1 g
  --> g : k < 57
  simp only [ZZ, Pt, PP, g, show k < 58 by omega, if_true, mul_one_div]
lemma OK.bound (o : OK s) (g : ∀ p, Good s p) (N up t : ℕ) (d : ∀ p, Vn (Nu s) p-Vn (Nu t) p = 1/‖p-Pt s 51‖-1/‖p-Pt s 57‖) :
    (molecule N up (Nu t)).groundEnergy ≤ (molecule N up (Nu s)).groundEnergy + ∑ k ∈ range KK, da s k*pcost k (db s k) (dw s k) (dn s k)+(selfE s+N*dS s 2+rep t-rep s) := by
  obtain ⟨ψ, m⟩ := exMin N up (Nu s)
  --> ψ : ℕ → Config N → ℝ;  m : MinS up (Nu s) ψ
  have Z (p) : 0 ≤ Vn (Nu s) p := by
    rw [vn, o.z]; /-> ⊢ 0 ≤ ∑ k ∈ range KK, ZZ s k * (1 / ‖p - Pt s k‖) -/ exact sum_nonneg fun k g => mul_nonneg (o.p k (mem_range.1 g)).2.2.2.1 (by positivity)
  refine m.fin _ _ (m.sum (range KK) (fun k g => (o.p k (mem_range.1 g)).1.le) fun k g => m.gauss Z (o.p k (mem_range.1 g)).2.1 (o.p k (mem_range.1 g)).2.2.1 (Pt s k) k (dn s k)) ?_
  --> ⊢ ∀ᵐ (x : Fin N → Space), (molecule N up (Nu t)).potential x ≤ (molecule N up (Nu s)).potential x + ∑ k ∈ range KK, da s k * ∑ i, Real.exp (-db s k * ‖x i - Pt s k‖ ^ 2) * (J (Nu s) i x + (pY k (dw s k) * (1 / ‖x i - Pt s k‖) + pA k (dw s k) (dn s k) - pB k (db s k) (dw s k) * ‖x i - Pt s k‖ ^ 2)) + …
  filter_upwards [ae_distinct, ae_all_iff.2 fun i : Fin N => ae_all_iff.2 fun k => ae_particle (volume.ae_ne (Pt s k)) i] with x a b
  --> x : Fin N → Space;  a : ∀ (i j : Fin N), i ≠ j → x i ≠ x j
  --> b : ∀ (i : Fin N) (i_1 : ℕ), x i ≠ Pt s i_1
  have r (s) : nuclearRepulsion (Nu s) = rep s := nuclearRepulsion_nucleiOf
  have k (i) : Vn (Nu s) (x i)-Vn (Nu t) (x i)+phi s (x i)*(∑ j, 1/‖x i-x j‖) ≤
      (∑ k ∈ range KK, da s k*(Real.exp (-db s k*‖x i-Pt s k‖^2)*(J (Nu s) i x+(YY s k*(1/‖x i-Pt s k‖)+AA s k-BB s k*‖x i-Pt s k‖^2)))) +
      (2*(√(phi s (x i))*UU s (x i))-phi s (x i)*(c2*(1/√(wid s (x i)))))+dS s 2 := by
    have h := g (x i) fun k => norm_sub_pos_iff.2 (b i k)
    --> h : 0 ≤ (FF s (x i) fun k => 1 / ‖x i - Pt s k‖) + 2 * (√(phi s (x i)) * UU s (x i)) + dS s 2
    rw [FF, ww le_rfl, ← vn, ← d] at h
    --> h : 0 ≤ ∑ k ∈ range KK, EE s k (x i) * (YY s k * (1 / ‖x i - Pt s k‖) + AA s k - BB s k * ‖x i - Pt s k‖ ^ 2) - (phi s (x i) * (Vn (Nu s) (x i) + c2 * (1 / √(wid s (x i)))) + (Vn (Nu s) (x i) - Vn (Nu t) (x i))) + 2 * (√(phi s (x i)) * UU s (x i)) + dS s 2
    have e (k) (a b : ℝ) : da s k*(Real.exp (-db s k*‖x i-Pt s k‖^2)*(a+b)) = EE s k (x i)*a+EE s k (x i)*b := by unfold EE; /-> ⊢ … = da s k * Real.exp (-db s k * ‖x i - Pt s k‖ ^ 2) * a + da s k * Real.exp (-db s k * ‖x i - Pt s k‖ ^ 2) * b -/ ring
    simp only [e]; rw [sum_add_distrib, ← sum_mul, ← phi, J]; /-> ⊢ … ≤ phi s (x i) * (∑ j, 1 / ‖x i - x j‖ - Vn (Nu s) (x i)) + ∑ x_1 ∈ range KK, EE s x_1 (x i) * (YY s x_1 * (1 / ‖x i - Pt s x_1‖) + AA s x_1 - BB s x_1 * ‖x i - Pt s x_1‖ ^ 2) + … + dS s 2 -/ linarith only [h]
  have h := sum_le_sum (s := univ) fun i _ => k i
  --> h : ∑ i, (Vn (Nu s) (x i) - Vn (Nu t) (x i) + phi s (x i) * ∑ j, 1 / ‖x i - x j‖) ≤ ∑ i, (∑ k ∈ range KK, da s k * (Real.exp (-db s k * ‖x i - Pt s k‖ ^ 2) * (J (Nu s) i x + (YY s k * (1 / ‖x i - Pt s k‖) + AA s k - BB s k * ‖x i - Pt s k‖ ^ 2))) + (2 * (√(phi s (x i)) * UU s (x i)) - phi s (x i) * (c2 * (1 / √(wid s (x i))))) + dS s 2)
  rw [sum_add_distrib, sum_add_distrib, sum_add_distrib, sum_comm] at h
  --> h : ∑ x_1, (Vn (Nu s) (x x_1) - Vn (Nu t) (x x_1)) + ∑ x_1, phi s (x x_1) * ∑ j, 1 / ‖x x_1 - x j‖ ≤ ∑ y ∈ range KK, ∑ x_1, da s y * (Real.exp (-db s y * ‖x x_1 - Pt s y‖ ^ 2) * (J (Nu s) x_1 x + (YY s y * (1 / ‖x x_1 - Pt s y‖) + AA s y - BB s y * ‖x x_1 - Pt s y‖ ^ 2))) + ∑ x_1, (2 * (√(phi s (x x_1)) * UU s (x x_1)) - phi s (x x_1) * (c2 * (1 / √(wid s (x x_1))))) + ∑ x, dS s 2
  have n := o.ons x a
  --> n : ∑ i, (2 * (√(phi s (x i)) * UU s (x i)) - phi s (x i) * (c2 * (1 / √(wid s (x i))))) ≤ ∑ i, phi s (x i) * ∑ j, 1 / ‖x i - x j‖ + selfE s
  simp only [molecule, coulomb, r, Vn, YY, AA, BB, sum_sub_distrib, ← mul_sum, sum_const, card_fin, nsmul_eq_mul] at h n ⊢
  --> h : ∑ x_1, (List.map (fun n => n.1 / ‖x x_1 - n.2‖) (Nu s)).sum - ∑ x_1, (List.map (fun n => n.1 / ‖x x_1 - n.2‖) (Nu t)).sum + … ≤ ∑ y ∈ range KK, da s y * ∑ i, Real.exp (-db s y * ‖x i - Pt s y‖ ^ 2) * (J (Nu s) i x + (pY y (dw s y) * (1 / ‖x i - Pt s y‖) + pA y (dw s y) (dn s y) - pB y (db s y) (dw s y) * ‖x i - Pt s y‖ ^ 2)) + (2 * ∑ i, √(phi s (x i)) * UU s (x i) - ∑ x_1, …) + ↑N * dS s 2
  --> n : 2 * ∑ i, √(phi s (x i)) * UU s (x i) - ∑ x_1, phi s (x x_1) * (c2 * (1 / √(wid s (x x_1)))) ≤ …
  --> ⊢ ∑ x_1, ∑ j < x_1, 1 / ‖x x_1 - x j‖ - ∑ x_1, (List.map (fun n => n.1 / ‖x x_1 - n.2‖) (Nu t)).sum + rep t ≤ ∑ x_1, ∑ j < x_1, 1 / ‖x x_1 - x j‖ - ∑ x_1, (List.map (fun n => n.1 / ‖x x_1 - n.2‖) (Nu s)).sum + rep s + … + …
  linarith only [h, n]
lemma nu0 : Nu 0 = moved := rfl
lemma nu1 : Nu 1 = nuclei := rfl
lemma dif (p) : Vn (Nu 0) p-Vn (Nu 1) p = 1/‖p-Pt 0 51‖-1/‖p-Pt 0 57‖ := by
  rw [nu0, nu1, show Pt 0 51 = !₂[-2.0326, -1.0277, -7.5069] from rfl, show Pt 0 57 = !₂[-1.74, -0.964, -7.525] from rfl]
  --> ⊢ Vn moved p - Vn nuclei p = 1 / ‖p - !₂[-2.0326, -1.0277, -7.5069]‖ - 1 / ‖p - !₂[-1.74, -0.964, -7.525]‖
  simp only [Vn, moved, nuclei, List.map_cons, List.sum_cons, add_sub_add_left_eq_sub, add_sub_add_right_eq_sub]
lemma both (h : Num.Facts) : -total 0 ≤ quantity ∧ quantity ≤ total 1 := by
  obtain ⟨a,b,c,d,_,f,_⟩ := h
  --> a : 58 ≤ KK
  --> b : ∀ s < 2, ∀ k < KK, 0 < da s k ∧ 0 < db s k ∧ 0 < dw s k ∧ 0 ≤ ZZ s k ∧ 0 ≤ YY s k ∧ ∀ j < 3, |PP s k j| < 1000
  --> c : ∀ s < 2, ∀ k < MM, 0 < dq s k ∧ 0 < dv s k
  --> d : ∀ s < 2, 0 < dS s 0 ∧ 0 < dS s 1 ∧ ∑ k ∈ range KK, da s k * (2 * (|AA s k| + |BB s k| + |far s|) / db s k ^ 2 / 1000000000000) + 1e-6 < dS s 2
  --> left✝ : total 0 < 14.5589 ∧ total 1 < 14.0347;  f : ∀ s < 2, ∀ m < 64, top 40 m 0 s 0 0 0 1048576 = 0
  --> right✝ : True
  have o (s) (l : s < 2) : OK s := ⟨a, b s l, c s l, (d s l).1, (d s l).2.1⟩
  have g (s) (l : s < 2) (p) : Good s p := by
    by_cases I : In p 0 0 0 1048576
    --> I : In p 0 0 0 1048576
    exacts [(o s l).tp _ _ I (f s l), (o s l).out I (d s l).2.2]
  have x := (o 0 two_pos).bound (g 0 two_pos) 216 108 1 dif
  --> x : (molecule 216 108 (Nu 1)).groundEnergy ≤ (molecule 216 108 (Nu 0)).groundEnergy + ∑ k ∈ range KK, da 0 k * pcost k (db 0 k) (dw 0 k) (dn 0 k) + (selfE 0 + ↑216 * dS 0 2 + rep 1 - rep 0)
  have y := (o 1 one_lt_two).bound (g 1 one_lt_two) 216 108 0 fun p => by
    --> p : Space  ⊢ Vn (Nu 1) p - Vn (Nu 0) p = 1 / ‖p - Pt 1 51‖ - 1 / ‖p - Pt 1 57‖
    rw [show Pt 1 51 = Pt 0 57 from rfl, show Pt 1 57 = Pt 0 51 from rfl]; /-> ⊢ Vn (Nu 1) p - Vn (Nu 0) p = 1 / ‖p - Pt 0 57‖ - 1 / ‖p - Pt 0 51‖ -/ linarith only [dif p]
  --> y : (molecule 216 108 (Nu 0)).groundEnergy ≤ (molecule 216 108 (Nu 1)).groundEnergy + ∑ k ∈ range KK, da 1 k * pcost k (db 1 k) (dw 1 k) (dn 1 k) + (selfE 1 + ↑216 * dS 1 2 + rep 0 - rep 1)
  simp only [nu0, nu1, Nat.cast_ofNat] at x y
  --> x : (molecule 216 108 nuclei).groundEnergy ≤ (molecule 216 108 moved).groundEnergy + … + (selfE 0 + 216 * dS 0 2 + rep 1 - rep 0)
  --> y : (molecule 216 108 moved).groundEnergy ≤ (molecule 216 108 nuclei).groundEnergy + … + (selfE 1 + 216 * dS 1 2 + rep 0 - rep 1)
  simp only [Numerics.total, quantity, Nat.sub_zero, Nat.sub_self]
  --> ⊢ -(∑ k ∈ range KK, da 0 k * pcost k (db 0 k) (dw 0 k) (dn 0 k) + (selfE 0 + 216 * dS 0 2 + rep 1 - rep 0)) ≤ (molecule 216 108 moved).groundEnergy - (molecule 216 108 nuclei).groundEnergy ∧ (molecule 216 108 moved).groundEnergy - (molecule 216 108 nuclei).groundEnergy ≤ ∑ k ∈ range KK, da 1 k * pcost k (db 1 k) (dw 1 k) (dn 1 k) + (selfE 1 + 216 * dS 1 2 + rep 0 - rep 1)
  exact ⟨by linarith only [x], by linarith only [y]⟩
end W
end
theorem main : Facts → Claim (-14.7181) ∧ ¬Claim (14.2092) := fun h => by
  --> ⊢ Claim (-14.7181) ∧ ¬Claim 14.2092
  have a := W.both h.Num
  --> a : -Numerics.total 0 ≤ quantity ∧ quantity ≤ Numerics.total 1
  have b := h.Num.2.2.2.2.1
  --> b : Numerics.total 0 < 14.5589 ∧ Numerics.total 1 < 14.0347
  unfold Claim
  --> ⊢ -14.7181 ≤ quantity ∧ ¬14.2092 ≤ quantity
  exact ⟨by linarith only [a.1, b.1], not_le.2 (by linarith only [a.2, b.2])⟩
end
```
